# Energy of the peptide EM (C₁₀H₁₈N₂O₅S): bounds proved in Lean

## Problem

I want rigorous lower and upper bounds on the ground-state energy of the peptide EM (C₁₀H₁₈N₂O₅S), in hartree. It has 148 electrons, whose total spin is free. The Hamiltonian is the nonrelativistic Coulomb one, with fixed point nuclei, and the energy includes their repulsion. The Lean file below gives their positions in bohr.

## Result

The exact value is between -1450.7731 and -1265.058. The bounds differ by 13% of the size of the lower one.

## The claim in Lean 4

```lean
import Mathlib

open MeasureTheory

abbrev Space := EuclideanSpace ℝ (Fin 3)

/-- `N` quantum particles: their masses, their potential energy, and a condition on their wave function. -/
structure Particles (N : ℕ) where
  mass : Fin N → ℝ
  potential : (Fin N → Space) → ℝ
  Allowed : ((Fin N → Space) → ℝ) → Prop

def Particles.IsState {N : ℕ} (S : Particles N) (ψ : (Fin N → Space) → ℝ) : Prop :=
  ContDiff ℝ (⊤ : ℕ∞) ψ ∧ HasCompactSupport ψ ∧ S.Allowed ψ ∧ ∫ x, ψ x ^ 2 = 1

noncomputable def kinetic {N : ℕ} (mass : Fin N → ℝ) (ψ : (Fin N → Space) → ℝ)
    (x : Fin N → Space) : ℝ :=
  ∑ i, ∑ k, fderiv ℝ ψ x (Pi.single i (EuclideanSpace.single k 1)) ^ 2 / (2 * mass i)

noncomputable def Particles.energy {N : ℕ} (S : Particles N) (ψ : (Fin N → Space) → ℝ) : ℝ :=
  ∫ x, (kinetic S.mass ψ x + S.potential x * ψ x ^ 2)

noncomputable def Particles.groundEnergy {N : ℕ} (S : Particles N) : ℝ :=
  sInf (S.energy '' {ψ | S.IsState ψ})

/-- The Pauli principle for electrons, of which the first `up` have spin up and the rest spin down. -/
def Pauli {N : ℕ} (up : ℕ) (ψ : (Fin N → Space) → ℝ) : Prop :=
  ∀ i j : Fin N, i ≠ j → (i.val < up ↔ j.val < up) → ∀ x, ψ (x ∘ Equiv.swap i j) = -ψ x

/-- The Coulomb energy of electrons at `x`, among nuclei given as (charge, position). -/
noncomputable def coulomb {N : ℕ} (nuclei : List (ℝ × Space)) (x : Fin N → Space) : ℝ :=
  ∑ i, ((∑ j ∈ Finset.Iio i, 1 / ‖x i - x j‖) - (nuclei.map fun n => n.1 / ‖x i - n.2‖).sum)

/-- The Coulomb repulsion of the nuclei, with each pair counted once. -/
noncomputable def nuclearRepulsion : List (ℝ × Space) → ℝ
  | [] => 0
  | n :: rest => (rest.map fun m => n.1 * m.1 / ‖n.2 - m.2‖).sum + nuclearRepulsion rest

/-- `N` electrons, `up` of them with spin up, among fixed nuclei. -/
noncomputable def molecule (N up : ℕ) (nuclei : List (ℝ × Space)) : Particles N where
  mass _ := 1
  potential x := coulomb nuclei x + nuclearRepulsion nuclei
  Allowed := Pauli up

/-- The same particles, with a further condition on their wave function. -/
def Particles.restrict {N : ℕ} (S : Particles N) (P : ((Fin N → Space) → ℝ) → Prop) : Particles N :=
  { S with Allowed := fun ψ => S.Allowed ψ ∧ P ψ }

/-- The same particles, with `V` added to their potential energy. -/
def Particles.perturb {N : ℕ} (S : Particles N) (V : (Fin N → Space) → ℝ) : Particles N :=
  { S with potential := fun x => S.potential x + V x }

/-- The energy levels, by the min-max principle. They are counted from 0, with multiplicity. -/
noncomputable def Particles.level {N : ℕ} (S : Particles N) (k : ℕ) : ℝ :=
  sInf {E | ∃ ψ : Fin (k + 1) → (Fin N → Space) → ℝ, ∀ c : Fin (k + 1) → ℝ, ∑ a, c a ^ 2 = 1 →
    S.IsState (∑ a, c a • ψ a) ∧ S.energy (∑ a, c a • ψ a) ≤ E}

noncomputable def mean {N : ℕ} (f ψ : (Fin N → Space) → ℝ) : ℝ :=
  ∫ x, f x * ψ x ^ 2

/-- The value of `A` in the ground state, or its least value if there are several: the lower limit of
`A ψ` as the energy of `ψ` tends to the lowest. -/
noncomputable def Particles.groundValue {N : ℕ} (S : Particles N) (A : ((Fin N → Space) → ℝ) → ℝ) : ℝ :=
  sSup {a | ∃ ε > 0, ∀ ψ, S.IsState ψ → S.energy ψ ≤ S.groundEnergy + ε → a ≤ A ψ}

noncomputable def nuclei : List (ℝ × Space) :=
  [(6, !₂[0.548, -5.216, -7.988]), (16, !₂[-0.782, -2.309, -9.232]), (6, !₂[0.664, -0.026, -7.098]),
   (6, !₂[-0.619, 0.008, -4.53]), (6, !₂[0.626, 1.894, -2.679]), (7, !₂[-0.213, 1.445, -0.119]),
   (6, !₂[0.674, -0.502, 1.28]), (8, !₂[2.147, -2.045, 0.432]), (6, !₂[-0.519, -0.69, 3.914]),
   (7, !₂[-3.015, -1.849, 3.734]), (6, !₂[1.157, -2.286, 5.646]), (6, !₂[0.017, -2.532, 8.28]),
   (6, !₂[0.054, -0.144, 9.829]), (8, !₂[-1.361, 0.302, 11.549]), (8, !₂[1.888, 1.474, 9.161]),
   (6, !₂[-0.06, 4.592, -3.348]), (8, !₂[-1.507, 5.86, -2.137]), (8, !₂[1.087, 5.41, -5.427]),
   (1, !₂[-0.145, -5.553, -6.086]), (1, !₂[-0.071, -6.72, -9.235]), (1, !₂[2.598, -5.089, -7.996]),
   (1, !₂[2.662, -0.497, -6.924]), (1, !₂[0.481, 1.789, -8.046]), (1, !₂[-0.453, -1.852, -3.653]),
   (1, !₂[-2.623, 0.456, -4.745]), (1, !₂[2.682, 1.644, -2.776]), (1, !₂[-1.394, 2.763, 0.603]),
   (1, !₂[-0.756, 1.206, 4.711]), (1, !₂[-2.87, -3.57, 2.9]), (1, !₂[-4.203, -0.77, 2.688]),
   (1, !₂[3.03, -1.438, 5.743]), (1, !₂[1.349, -4.162, 4.812]), (1, !₂[1.06, -3.946, 9.367]),
   (1, !₂[-1.942, -3.156, 8.138]), (1, !₂[1.857, 2.935, 10.268]), (1, !₂[0.572, 7.128, -5.822])]

noncomputable def quantity : ℝ :=
  (molecule 148 74 nuclei).groundEnergy

def Claim (bound : ℝ) : Prop :=
  bound ≤ quantity
```

## Numerical facts

These assertions were checked in ball arithmetic. The proof assumes them, as the proposition `Facts` about exact real numbers, with their definitions in the namespace `Numerics`. A body of `...` stands for an array in the certificate.

```python
bits = 64
def ZZ(A: Nat) -> Nat: ...
def XX(A: Nat, k: Nat) -> Nat: ...
def cc(A: Nat, k: Nat) -> Real: ...
def sk(k: Nat) -> Real: ...
def sj(j: Nat) -> Real: ...
def ww(A: Nat, i: Nat) -> Real: ...
def aa(A: Nat, i: Nat) -> Real: ...
def gg(A: Nat, i: Nat) -> Real: ...
def vec(A: Nat, l: Nat, k: Nat, i: Nat) -> Real: ...
def mu() -> Real: ...
def nb() -> Nat: ...
def bs(a: Nat) -> Real: ...
def bx(a: Nat, k: Nat) -> Real: ...
def C0(i: Nat, a: Nat) -> Real: ...
def Ph(s: Real, d: Real) -> Real:
    return 2 / sqrt(pi * s) * boys(0, d / s)
def RR(A: Nat, k: Nat) -> Real:
    return (real(XX(A, k)) - 196608) / 4000
def dd(A: Nat, B: Nat) -> Real:
    return sum((RR(A, k) - RR(B, k)) ** 2 for k in range(3))
EN = sum(sum(real(ZZ(A)) * real(ZZ(B)) / sqrt(dd(A, B)) if A < B else 0 for B in range(36)) for A in range(36))
#LOW
def rr(i: Nat) -> Real:
    return real(i) / 4000
def MM(i: Nat) -> Real:
    return (rr(i + 1) ** 2 - rr(i) ** 2) / 2
def VV(i: Nat) -> Real:
    return (rr(i + 1) ** 3 - rr(i) ** 3) / 3
def bb(A: Nat, i: Nat) -> Real:
    return aa(A, i) - (gg(A, i + 1) - gg(A, i)) / MM(i)
def CV(a: Real, b: Real) -> Real:
    return (b ** 2 - ((a + b) / 2) ** 2) ** 2 / ((a + b) / 2) ** 3
def ke(A: Nat, i: Nat) -> Real:
    return ww(A, i) / 2 - max(bb(A, i), 0) * CV(rr(i), rr(i + 1))
def res(A: Nat, i: Nat) -> Real:
    return (rr(i + 1) - rr(i)) / (rr(i) + rr(i + 1)) / ke(A, i)
@table(36, 12800)
def kk(A: Nat, i: Nat) -> Real:
    return rr(i + 1) / (res(A, i) + res(A, i + 1)) if i + 1 < 12800 else 0
def gam(A: Nat, l: Nat, k: Nat, i: Nat) -> Real:
    return vec(A, l, k, i // 2) * VV(i) if l < 2 else 0
def ang(A: Nat, i: Nat) -> Real:
    return ww(A, i) / 2 * (MM(i) ** 2 / VV(i))
def dg(A: Nat, l: Nat, i: Nat) -> Real:
    return real(l) * (real(l) + 1) * ang(A, i) - bb(A, i) * MM(i)
def step(c: Nat, p: Real, q0: Real, q1: Real, q2: Real, s00: Real, s01: Real, s02: Real, s11: Real, s12: Real, s22: Real, d: Real, k: Real, g0: Real, g1: Real, g2: Real) -> Real:
    v0 = q0 + s00 * g0 + s01 * g1 + s02 * g2
    v1 = q1 + s01 * g0 + s11 * g1 + s12 * g2
    v2 = q2 + s02 * g0 + s12 * g1 + s22 * g2
    D0 = p + (q0 + v0) * g0 + (q1 + v1) * g1 + (q2 + v2) * g2 + d
    D = D0 + k
    return k * D0 / D if c == 0 else k * v0 / D if c == 1 else k * v1 / D if c == 2 else k * v2 / D if c == 3 else s00 - v0 * v0 / D if c == 4 else s01 - v0 * v1 / D if c == 5 else s02 - v0 * v2 / D if c == 6 else s11 - v1 * v1 / D if c == 7 else s12 - v1 * v2 / D if c == 8 else s22 - v2 * v2 / D if c == 9 else D
def ck(A: Nat, l: Nat, i: Nat, c: Nat) -> Real: ...
def near(y: Real, x: Real) -> Real:
    return y if abs(y - x) < 0.000000001 else x
def rd(i: Nat, c: Nat, y: Real, x: Real) -> Real:
    return near(y, x) - (0.000000004 if c == 0 or c == 4 or c == 7 or c == 9 else 0) if i % 32 == 0 and c < 10 else x
@table(12801, 36, 3, 11)
def st(i: Nat, A: Nat, l: Nat, c: Nat) -> Real:
    return (1 if c == 4 or c == 7 or c == 9 else 0) if i == 0 else rd(i, c, ck(A, l, i // 32, c), step(c, st(i-1,A,l,0), st(i-1,A,l,1), st(i-1,A,l,2), st(i-1,A,l,3), st(i-1,A,l,4), st(i-1,A,l,5), st(i-1,A,l,6), st(i-1,A,l,7), st(i-1,A,l,8), st(i-1,A,l,9), dg(A,l,i-1), kk(A,i-1), gam(A,l,0,i-1), gam(A,l,1,i-1), gam(A,l,2,i-1)))
assert all(gg(A, 0) == 0 and gg(A, 12800) == 0 and all(0 < ke(A, i) and all(0 < st(i + 1, A, l, 10) for l in range(3)) for i in range(12800)) for A in range(36))
assert all(0 < sk(k) and all(0 <= cc(A, k) for A in range(36)) for k in range(12))
assert all(0 < sj(j) for j in range(96))
def trc(A: Nat, l: Nat, k: Nat) -> Real:
    return sum((gam(A, l, k, i) / MM(i)) ** 2 / 4000 for i in range(12800))
EB = sum(cc(A, k) * cc(B, l) * Ph(sk(k) + sk(l), dd(A, B)) for A in range(36) for k in range(12) for B in range(36) for l in range(12))
LB = EN + 148 * mu() - EB / 2 - 2 * sum(trc(A, min(a, 1), k) for A in range(36) for a in range(4) for k in range(3))
def dec(t: Nat) -> Real:
    return (real(t) - 1073741824) / 1048576
def srch(d: Nat, t: Nat, x: Real) -> Nat:
    return t if d == 0 else srch(d - 1, t + 2 ** (d - 1) if real(t + 2 ** (d - 1)) < x else t, x)
def enc(x: Real) -> Nat:
    return srch(31, 0, x * 1048576 + 1073741823.876543211)
def er(j: Nat, k: Nat, i: Nat) -> Real:
    return rr(i) * Ph(sj(j) + sk(k), rr(i) ** 2)
@table(96, 12800, 12)
def er1(j: Nat, i: Nat, k: Nat) -> Real:
    return er(j, k, i)
@table(96, 1793, 12)
def er2(j: Nat, i: Nat, k: Nat) -> Real:
    return er(j, k, 64 * i)
def num1(A: Nat, j: Nat, i: Nat) -> Real:
    return sum(cc(A, k) * er1(j, i, k) for k in range(12)) - ZZ(A) + aa(A, i) if j < 96 else -ww(A, i) if j == 96 else min(gg(A, i), gg(A, i + 1)) if j == 97 else -max(gg(A, i), gg(A, i + 1))
def num2(A: Nat, j: Nat, i: Nat) -> Real:
    return sum(cc(A, k) * er2(j, i, k) for k in range(12)) - ZZ(A) if j < 96 else 0
def pw(j: Nat) -> Nat:
    return 1 if j < 96 else 0 if j == 96 else 3
def quo(N: Real, j: Nat, a: Nat, b: Nat) -> Real:
    return min(N / rr(max(a, 1)) ** pw(j), N / rr(b) ** pw(j))
def mq(d: Nat, A: Nat, j: Nat, i: Nat) -> Real:
    return 1000 if d == 0 else min(quo(num1(A, j, i), j, i, i + 1), mq(d - 1, A, j, i + 1))
@table(36, 99, 1600)
def T1(A: Nat, j: Nat, i: Nat) -> Nat:
    return enc(mq(8, A, j, 8 * i))
def m1(d: Nat, A: Nat, j: Nat, i: Nat) -> Nat:
    return T1(A, j, i) if d == 0 else min(T1(A, j, i + d), m1(d - 1, A, j, i))
@table(36, 99, 1793)
def T2(A: Nat, j: Nat, i: Nat) -> Nat:
    return m1(7, A, j, 8 * i) if i < 200 else enc(min(quo(num2(A, j, i), j, 64 * i, 64 * i + 64), 1000 if i < 1792 else 0))
def m2(d: Nat, A: Nat, j: Nat, i: Nat) -> Nat:
    return T2(A, j, i) if d == 0 else min(T2(A, j, i + d), m2(d - 1, A, j, i))
def ends(t: Nat, j: Nat, a: Nat, b: Nat) -> Real:
    return max(dec(t) * rr(a) ** pw(j), dec(t) * rr(b) ** pw(j))
def fit(t: Nat, j: Nat, a: Nat, b: Nat, N: Real) -> Nat:
    return 0 if dec(t) * rr(a) ** pw(j) <= N and dec(t) * rr(b) ** pw(j) <= N else 1
assert all(fit(T1(A, j, i // 8), j, i, i + 1, num1(A, j, i)) == 0 for A in range(36) for j in range(99) for i in range(12800))
assert all(dec(T2(A, j, 1792)) <= 0 and all(i < 200 or fit(T2(A, j, i), j, 64 * i, 64 * i + 64, num2(A, j, i)) == 0 for i in range(1793)) for A in range(36) for j in range(99))
def qry(A: Nat, j: Nat, lo: Nat, hi: Nat) -> Nat:
    return m1(hi // 8 - lo // 8, A, j, lo // 8) if hi < 12800 and hi < lo + 600 else m2(min(hi // 64, 1792) - min(lo // 64, 1792), A, j, min(lo // 64, 1792))
def ad(a: Nat, b: Nat) -> Nat:
    return (a - b) + (b - a)
def newt(f: Nat, n: Nat, x: Nat) -> Nat:
    return x if f == 0 else x if x * x <= n else newt(f - 1, n, (x + n // x) // 2)
def d2(A: Nat, x: Nat, y: Nat, z: Nat) -> Nat:
    a = ad(x, XX(A, 0))
    b = ad(y, XX(A, 1))
    c = ad(z, XX(A, 2))
    return a * a + b * b + c * c
def rt(A: Nat, x: Nat, y: Nat, z: Nat) -> Nat:
    a = ad(x, XX(A, 0))
    b = ad(y, XX(A, 1))
    c = ad(z, XX(A, 2))
    return newt(40, a * a + b * b + c * c, (a + b + c + max(a, max(b, c))) // 2 + 1)
@table(96)
def se(j: Nat) -> Real:
    return Ph(sj(j) + sj(j), 0) / 2
@table(96)
def sen(j: Nat) -> Nat:
    return enc(-se(j))
def fin(j: Nat, s: Nat, u: Nat, fx: Nat, fy: Nat, fz: Nat, e: Nat) -> Nat:
    S = (real(s) - 38654705664) / 1048576 - se(j) - mu()
    U = (real(u) - 38653657088) / 1048576
    return 0 if 0 < U and 2 * ((sqrt(real(fx) ** 2 + real(fy) ** 2 + real(fz) ** 2) + e) / 4194304000) ** 2 < U * S else 1
def pack(j: Nat, f: Nat) -> Nat:
    return 2 * j + min(f, 1)
# Even if the ball passes. The rest of the result is a hint for the next smearing width.
def cell(x: Nat, y: Nat, z: Nat, r: Nat, j: Nat) -> Nat:
    @table(36)
    def D(A: Nat) -> Nat:
        return rt(A, x, y, z)
    def Q(A: Nat, c: Nat) -> Nat:
        return qry(A, c, D(A) - r, D(A) + r)
    @table(36)
    def L(A: Nat) -> Nat:
        return Q(A, 97)
    @table(36)
    def E(A: Nat) -> Nat:
        return (2147483649 - Q(A, 98) - L(A)) // 2
    def F(t: Nat, k: Nat) -> Nat:
        return ad(sum((L(A) + E(A)) * t + 1073741824 * XX(A, k) for A in range(36)), sum((L(A) + E(A)) * XX(A, k) + 1073741824 * t for A in range(36)))
    def sc(c: Nat) -> Nat:
        return sen(c) + sum(T1(A, c, D(A) // 8) if D(A) < 12800 else T2(A, c, min(D(A) // 64, 1792)) for A in range(36))
    def best(a: Nat, b: Nat) -> Nat:
        return a if sc(b) < sc(a) else b
    def mv(c: Nat, t: Nat) -> Nat:
        return best(c, best(c - t, min(c + t, 95)))
    f = sum(0 if D(A) * D(A) <= d2(A, x, y, z) and d2(A, x, y, z) < (D(A) + 1) * (D(A) + 1) else 1 for A in range(36)) + fin(j, sum(Q(A, j) for A in range(36)), sum(Q(A, 96) for A in range(36)), F(x, 0), F(y, 1), F(z, 2), sum(E(A) * (D(A) + r + 1) + ad(L(A) + E(A), 1073741824) * r for A in range(36)))
    return pack(0 if f == 0 else mv(mv(j if r < 100 else mv(mv(mv(j, 16), 8), 4), 2), 1), f)
def bad(x: Nat, y: Nat, z: Nat) -> Nat:
    return 1 + ZZ(100 if show(real(x)) + show(real(y)) + show(real(z)) > 0 else 0)
def tree(d: Nat, x: Nat, y: Nat, z: Nat, j: Nat) -> Nat:
    h = 2 ** d
    c = cell(x + h, y + h, z + h, 1733 * h // 1000 + 1, min(j, 95))
    return 0 if c % 2 == 0 else bad(x, y, z) if d == 0 else sum(tree(d - 1, x + a * h, y + b * h, z + e * h, c // 2) for a in range(2) for b in range(2) for e in range(2))
assert se(95) + mu() <= sum(dec(T2(A, 95, 1792)) for A in range(36))
assert all(tree(11, i % 96 * 4096, i // 96 * 4096, k * 4096, 80) == 0 for k in range(96) for i in range(9216))
assert -1450.7731 <= show(LB)
#UP
def Ga(s: Real, d: Real) -> Real:
    return exp(-d / s) / sqrt(pi * s) ** 3
def bd(a: Nat, b: Nat) -> Real:
    return sum((bx(a, k) - bx(b, k)) ** 2 for k in range(3))
@table(nb(), nb())
def SS(a: Nat, b: Nat) -> Real:
    return Ga(bs(a) + bs(b), bd(a, b))
@table(nb(), nb())
def ps(a: Nat, b: Nat) -> Real:
    return bs(a) * bs(b) / (bs(a) + bs(b))
@table(nb(), nb(), 3)
def px(a: Nat, b: Nat, k: Nat) -> Real:
    return (bs(b) * bx(a, k) + bs(a) * bx(b, k)) / (bs(a) + bs(b))
@table(74, nb())
def SC(i: Nat, b: Nat) -> Real:
    return sum(C0(i, a) * SS(a, b) for a in range(nb()))
@table(74, 74)
def OO(i: Nat, j: Nat) -> Real:
    return sum(SC(i, b) * C0(j, b) for b in range(nb()))
@table(74, 74)
def WW(i: Nat, a: Nat) -> Real:
    return (1 if i == a else 0) - sum(sum(OO(i, b) * WW(k, b) for b in range(74)) / sum(OO(k, b) * WW(k, b) for b in range(74)) * WW(k, a) for k in range(i))
@table(74)
def nr(i: Nat) -> Real:
    return sum(OO(i, b) * WW(i, b) for b in range(74))
@table(74, nb())
def CO(i: Nat, a: Nat) -> Real:
    return sum(WW(i, k) * C0(k, a) for k in range(74)) / sqrt(nr(i))
@table(nb(), nb())
def PP(a: Nat, b: Nat) -> Real:
    return sum(CO(i, a) * CO(i, b) for i in range(74))
@table(nb(), nb())
def SW(a: Nat, b: Nat) -> Real:
    return SS(a, b) if a == b else 2 * SS(a, b)
@table(nb(), nb())
def uu(a: Nat, b: Nat) -> Real:
    return sqrt(3) * sqrt(PP(a, a)) * sqrt(PP(b, b)) * abs(SW(a, b)) * sqrt(Ph(ps(a, b), 0))
@table(nb(), nb())
def lev(a: Nat, b: Nat) -> Nat:
    return sum(1 if uu(a, b) * 2.0 ** k < 1048576 else 0 for k in range(90))
def Pf(s: Real, d: Real) -> Real:
    return erf(sqrt(d / s)) / sqrt(d) if 0.000000000001 < d else Ph(s, d)
def term(a: Nat, b: Nat, c: Nat, d: Nat) -> Real:
    return (2 * PP(a, b) * PP(c, d) - (PP(a, c) * PP(b, d) + PP(a, d) * PP(b, c)) / 2) * Pf(ps(a, b) + ps(c, d), sum((px(a, b, k) - px(c, d, k)) ** 2 for k in range(3)))
def blk(a: Nat, c: Nat) -> Real:
    return sum(uu(a, b) * uu(c, d) if 64 < lev(a, b) + lev(c, d) else SW(a, b) * SW(c, d) * term(a, b, c, d) for b in range(a + 1) for d in range(c + 1))
E2 = sum(blk(a, c) if a == c else 2 * blk(a, c) for a in range(nb()) for c in range(a + 1))
E1 = sum(PP(a, b) * (SS(a, b) * (3 / (bs(a) + bs(b)) - 2 * bd(a, b) / (bs(a) + bs(b)) ** 2 - sum(real(ZZ(A)) * Ph(ps(a, b), sum((px(a, b, k) - RR(A, k)) ** 2 for k in range(3))) for A in range(36)))) for a in range(nb()) for b in range(nb()))
assert all(0 < bs(a) for a in range(nb()))
assert all(0 < nr(i) for i in range(74))
assert show(2 * E1 + E2 + EN) < -1265.058
def geo0(A: Nat) -> Nat:
    return 198800 if A == 0 else 193480 if A == 1 else 199264 if A == 2 else 194132 if A == 3 else 199112 if A == 4 else 195756 if A == 5 else 199304 if A == 6 else 205196 if A == 7 else 194532 if A == 8 else 184548 if A == 9 else 201236 if A == 10 else 196676 if A == 11 else 196824 if A == 12 else 191164 if A == 13 else 204160 if A == 14 else 196368 if A == 15 else 190580 if A == 16 else 200956 if A == 17 else 196028 if A == 18 else 196324 if A == 19 else 207000 if A == 20 else 207256 if A == 21 else 198532 if A == 22 else 194796 if A == 23 else 186116 if A == 24 else 207336 if A == 25 else 191032 if A == 26 else 193584 if A == 27 else 185128 if A == 28 else 179796 if A == 29 else 208728 if A == 30 else 202004 if A == 31 else 200848 if A == 32 else 188840 if A == 33 else 204036 if A == 34 else 198896 if A == 35 else 0
# Left out here: 6 repetitive lines, which define geo1, geo2, geo3.

assert all(ZZ(A) == geo3(A) and XX(A, 0) == geo0(A) and XX(A, 1) == geo1(A) and XX(A, 2) == geo2(A) for A in range(36))
assert all(abs(RR(A, k)) <= 15 for A in range(36) for k in range(3))
```

## Proof

Comments that start with `-->` or `/->` are Lean's own output: what is new in the first goal and its hypotheses before the next tactic, apart from very long entries. In them, … is a subterm that hasn't changed since that goal or hypothesis was last shown.

```lean
open MeasureTheory Numerics Finset Filter Topology
set_option maxHeartbeats 800000
set_option maxRecDepth 3000
noncomputable section
section
variable {α β : Type*} [MeasurableSpace α] [MeasurableSpace β] {μ : Measure α} {ν : Measure β} {f g : α → ℝ} {a b : ℝ}
def HI (μ : Measure α) (f : α → ℝ) (a : ℝ) := Integrable f μ ∧ ∫ x, f x ∂μ = a
lemma hi (h : Integrable f μ) : HI μ f (∫ x, f x ∂μ) := ⟨h,rfl⟩
lemma HI.add (h : HI μ f a) (k : HI μ g b) : HI μ (fun x => f x+g x) (a+b) := ⟨h.1.add k.1, by rw [integral_add h.1 k.1,h.2,k.2]⟩
lemma HI.sub (h : HI μ f a) (k : HI μ g b) : HI μ (fun x => f x-g x) (a-b) := ⟨h.1.sub k.1, by rw [integral_sub h.1 k.1,h.2,k.2]⟩
lemma HI.mul (h : HI μ f a) (c : ℝ) : HI μ (fun x => c*f x) (c*a) := ⟨h.1.const_mul c, by rw [integral_const_mul,h.2]⟩
lemma HI.sum {ι} (s : Finset ι) {f : ι → α → ℝ} {a : ι → ℝ} (h : ∀ i ∈ s, HI μ (f i) (a i)) : HI μ (fun x => ∑ i ∈ s, f i x) (∑ i ∈ s, a i) := …  -- left out, as it's much like another proof
lemma HI.ae (h : HI μ f a) (e : ∀ᵐ x ∂μ, f x=g x) : HI μ g a := ⟨h.1.congr e,(integral_congr_ae e).symm.trans h.2⟩
lemma HI.to (h : HI μ f a) (e : ∀ x, f x=g x) (k : a=b) : HI μ g b := k ▸ h.ae (.of_forall e)
lemma HI.le (h : HI μ f a) (k : HI μ g b) (e : ∀ᵐ x ∂μ, f x ≤ g x) : a ≤ b := by rw [←h.2,←k.2]; exact integral_mono_ae h.1 k.1 e
lemma HI.nn (h : HI μ f a) (e : ∀ x, 0 ≤ f x) : 0 ≤ a := by rw [←h.2]; exact integral_nonneg e
lemma HI.comp (h : HI μ f a) {T : β → α} (m : MeasurePreserving T ν μ) : HI ν (fun x => f (T x)) a := …  -- left out, as it's much like another proof
lemma HI.prod [SFinite μ] [SFinite ν] {g : β → ℝ} (h : HI μ f a) (k : HI ν g b) : HI (μ.prod ν) (fun x => f x.1*g x.2) (a*b) := ⟨h.1.mul_prod k.1, by rw [integral_prod_mul,h.2,k.2]⟩
lemma HI.pi {n} [SigmaFinite μ] {f : Fin n → α → ℝ} {a : Fin n → ℝ} (h : ∀ i, HI μ (f i) (a i)) : HI (Measure.pi fun _ => μ) (fun x => ∏ i, f i (x i)) (∏ i, a i) := …  -- left out, as it's much like another proof
lemma HI.left [SFinite μ] [SFinite ν] {F : α×β → ℝ} (h : HI (μ.prod ν) F a) : HI μ (fun x => ∫ y, F (x,y) ∂ν) a := ⟨h.1.integral_prod_left,(integral_prod _ h.1).symm.trans h.2⟩
lemma HI.right [SFinite μ] [SFinite ν] {F : α×β → ℝ} (h : HI (μ.prod ν) F a) : HI ν (fun y => ∫ x, F (x,y) ∂μ) a := ⟨h.1.integral_prod_right,(integral_prod_symm _ h.1).symm.trans h.2⟩
lemma HI.ton [SFinite μ] [SFinite ν] (h : HI μ f a) (F : α×β → ℝ) (m : Measurable F) (p : ∀ x, 0 ≤ F x) (k : ∀ᵐ x ∂μ, HI ν (fun y => F (x,y)) (f x)) : HI (μ.prod ν) F a := by
 have e := h.ae (k.mono fun x h => h.2.symm)
 --> e : HI μ (fun x => ∫ (x_1 : β), (fun y => F (x, y)) x_1 ∂ν) a
 have : Integrable F (μ.prod ν) := (integrable_prod_iff m.aestronglyMeasurable).2 ⟨k.mono fun x h => h.1, by simpa only [Real.norm_of_nonneg (p _)] using e.1⟩
 exact ⟨this,(integral_prod _ this).trans e.2⟩
end
lemma nsq (x : Space) : ‖x‖^2 = ∑ k, x k^2 := by simp [EuclideanSpace.norm_sq_eq]
def G (s : ℝ) (R x : Space) := Ga s (‖x-R‖^2)
lemma Ga0 (s d) : 0 ≤ Ga s d := by unfold Ga; positivity
def g1 (s m x : ℝ) := Real.exp (-(x-m)^2/s)/√(Real.pi*s)
open ProbabilityTheory in
lemma g1i {s} (hs : 0<s) (m a b : ℝ) : HI volume (g1 s m) 1 ∧ HI volume (fun x => g1 s m x*((x-a)*(x-b))) (s/2+(m-a)*(m-b)) := by
 obtain ⟨v,hv⟩ : ∃ v : NNReal, (v:ℝ)=s/2 := ⟨⟨s/2,by positivity⟩,rfl⟩
 have v0 : v≠0 := by rintro rfl; simp at hv; /-> hv : 0 = s / 2  ⊢ False -/ linarith
 have e : g1 s m = gaussianPDFReal m v := by
  ext x; simp only [g1,gaussianPDFReal,hv]; rw [show 2*Real.pi*(s/2)=Real.pi*s by ring,show 2*(s/2)=s by ring]; /-> x : ℝ  ⊢ Real.exp (-(x - m) ^ 2 / s) / √(Real.pi * s) = (√(Real.pi * s))⁻¹ * Real.exp (-(x - m) ^ 2 / s) -/ ring
 rw [e]
 --> ⊢ HI ℙ (gaussianPDFReal m v) 1 ∧ HI ℙ (fun x => gaussianPDFReal m v x * ((x - a) * (x - b))) (s / 2 + (m - a) * (m - b))
 refine ⟨⟨integrable_gaussianPDFReal _ _,integral_gaussianPDFReal_eq_one _ v0⟩,?_⟩
 --> ⊢ HI ℙ (fun x => gaussianPDFReal m v x * ((x - a) * (x - b))) (s / 2 + (m - a) * (m - b))
 have L : MemLp (fun x : ℝ => x) 2 (gaussianReal m v) := memLp_id_gaussianReal 2
 have h0 : HI (gaussianReal m v) (fun _ => 1) 1 := ⟨by simp,by simp⟩
 --> h0 : HI (gaussianReal m v) (fun x => 1) 1
 have h1 : HI (gaussianReal m v) (fun x => x) m := ⟨L.integrable (by simp),by simp⟩
 have h2 : HI (gaussianReal m v) (fun x => (x-m)^2) v := ⟨(L.sub (memLp_const m)).integrable_sq,by
  --> ⊢ ∫ (x : ℝ), (fun x => (x - m) ^ 2) x ∂gaussianReal m v = ↑v
  have := variance_fun_id_gaussianReal (μ:=m) (v:=v)
  --> this : Var[fun x => x; gaussianReal m v] = ↑v
  rwa [variance_eq_integral (by fun_prop),h1.2] at this⟩
 have h : HI (gaussianReal m v) (fun x => (x-a)*(x-b)) (s/2+(m-a)*(m-b)) := ((h2.add (h1.mul (2*m-a-b))).add (h0.mul (a*b-m^2))).to (fun x => by ring) (by rw [hv];/-> ⊢ s / 2 + (2 * m - a - b) * m + (a * b - m ^ 2) * 1 = s / 2 + (m - a) * (m - b) -/ ring)
 refine ⟨?_,by rw [←h.2,integral_gaussianReal_eq_integral_smul v0];/-> ⊢ ∫ (x : ℝ), … x = ∫ (x : ℝ), gaussianPDFReal m v x • ((x - a) * (x - b)) -/ rfl⟩
 --> ⊢ Integrable (fun x => gaussianPDFReal m v x * ((x - a) * (x - b))) ℙ
 have := h.1
 --> this : Integrable (fun x => (x - a) * (x - b)) (gaussianReal m v)
 rw [gaussianReal_of_var_ne_zero _ v0,integrable_withDensity_iff_integrable_smul' (measurable_gaussianPDF _ _) (.of_forall fun _ => gaussianPDF_lt_top)] at this
 --> this : Integrable (fun x => (gaussianPDF m v x).toReal • ((x - a) * (x - b))) ℙ
 simpa using this
lemma Gp (s R x) : G s R x = ∏ k, g1 s (R k) (x k) := by
 simp only [G,Ga,nsq,g1,Fin.sum_univ_three,Fin.prod_univ_three,neg_add,add_div,Real.exp_add,PiLp.sub_apply]; ring
lemma Gi {s} (hs : 0<s) (R) : HI volume (G s R) 1 :=
 ((HI.pi fun k : Fin 3 => (g1i hs (R k) 0 0).1).comp (PiLp.volume_preserving_ofLp _)).to (fun x => (Gp ..).symm) (by simp)
lemma Gq {s} (hs : 0<s) (R : Space) (k) (a b : ℝ) : HI volume (fun x => G s R x*((x k-a)*(x k-b))) (s/2+(R k-a)*(R k-b)) := by
 have this (j : Fin 3) : HI volume (fun x => g1 s (R j) x*if j=k then (x-a)*(x-b) else 1) (if j=k then s/2+(R j-a)*(R j-b) else 1) := by
  split_ifs
  --> h✝ : j = k
  --> ⊢ HI volume (fun x => g1 s (R.ofLp j) x * ((x - a) * (x - b))) (s / 2 + (R.ofLp j - a) * (R.ofLp j - b))
  · exact (g1i hs _ a b).2
  --> h✝ : ¬j = k  ⊢ HI volume (fun x => g1 s (R.ofLp j) x * 1) 1
  · simpa using (g1i hs _ a b).1
 exact ((HI.pi this).comp (PiLp.volume_preserving_ofLp _)).to (fun x => by rw [prod_mul_distrib];simp [Gp]) (by simp)
lemma Gm {s t} (hs : 0<s) (ht : 0<t) (A B x) : G s A x*G t B x = G (s+t) B A*G (s*t/(s+t)) ((s+t)⁻¹•(t•A+s•B)) x := by
 simp only [G,Ga,div_mul_div_comm,←Real.exp_add,←mul_pow]
 congr 2
 · simp [nsq,Fin.sum_univ_three]; field_simp; ring
 · rw [←Real.sqrt_mul (by positivity),←Real.sqrt_mul (by positivity)]; congr 1; field_simp
lemma GG {s t} (hs : 0<s) (ht : 0<t) (A B) : HI volume (fun x => G s A x*G t B x) (G (s+t) B A) :=
 ((Gi (by positivity) _).mul _).to (fun x => (Gm hs ht A B x).symm) (mul_one _)
def Ef (d y : ℝ) := 2/√Real.pi*∫ t in (0:ℝ)..y, Real.exp (-d*t^2)
lemma Efd (d y) : HasDerivAt (Ef d) (2/√Real.pi*Real.exp (-d*y^2)) y :=
 ((by fun_prop : Continuous fun t => Real.exp (-d*t^2)).integral_hasStrictDerivAt 0 y).hasDerivAt.const_mul _
lemma Efs (d c y) : c*Ef (d*c^2) y=Ef d (c*y) := by
 have := intervalIntegral.smul_integral_comp_mul_left (fun t => Real.exp (-d*t^2)) c (a:=0) (b:=y)
 --> this : c • ∫ (x : ℝ) in 0..y, Real.exp (-d * (c * x) ^ 2) = ∫ (x : ℝ) in c * 0..c * y, Real.exp (-d * x ^ 2)
 simp only [mul_zero,smul_eq_mul] at this
 --> this : c * ∫ (x : ℝ) in 0..y, Real.exp (-d * (c * x) ^ 2) = ∫ (x : ℝ) in 0..c * y, Real.exp (-d * x ^ 2)
 unfold Ef; rw [←this]; simp only [mul_pow,neg_mul,mul_assoc]; /-> ⊢ c * (2 / √Real.pi * ∫ (t : ℝ) in 0..y, Real.exp (-(d * (c ^ 2 * t ^ 2)))) = 2 / √Real.pi * (c * ∫ (x : ℝ) in 0..y, Real.exp (-(d * (c ^ 2 * x ^ 2)))) -/ ring
lemma PhE {s} (hs : 0<s) (d) : Ph s d=Ef d (√s)⁻¹ := by
 rw [←mul_one (√s)⁻¹,←Efs,inv_pow,Real.sq_sqrt hs.le]
 --> ⊢ Ph s d = (√s)⁻¹ * Ef (d * s⁻¹) 1
 simp only [Ph,Ef,boys,Real.sqrt_mul Real.pi_pos.le,mul_zero,pow_zero,one_mul,div_eq_mul_inv];/-> ⊢ 2 * (√Real.pi * √s)⁻¹ * ∫ (t : ℝ) in 0..1, Real.exp (-(d * s⁻¹) * t ^ 2) = (√s)⁻¹ * (2 * (√Real.pi)⁻¹ * ∫ (t : ℝ) in 0..1, Real.exp (-(d * s⁻¹) * t ^ 2)) -/ ring
lemma rPh {s} (hs : 0<s) (r) : r*Ph s (r^2)=Ef 1 (r/√s) := by rw [PhE hs,div_eq_mul_inv,←Efs,one_mul]
lemma Efm (d) : Monotone (Ef d) := monotone_of_hasDerivAt_nonneg (Efd d) fun x => by simp only [Pi.zero_apply];/-> ⊢ 0 ≤ 2 / √Real.pi * Real.exp (-d * x ^ 2) -/ positivity
lemma Phd {s} (hs : 0<s) (d) : HasDerivAt (fun s => -Ef d (√s)⁻¹) (Real.pi*Ga s d) s := by
 have h := Real.sqrt_pos.2 hs
 --> h : 0 < √s
 refine ((Efd d _).comp s ((Real.hasDerivAt_sqrt hs.ne').inv h.ne')).neg.congr_deriv ?_
 --> ⊢ -(2 / √Real.pi * Real.exp (-d * (fun x => √x)⁻¹ s ^ 2) * (-(1 / (2 * √s)) / √s ^ 2)) = Real.pi * Ga s d
 have e : -d*(√s)⁻¹^2= -d/s := by rw [inv_pow,Real.sq_sqrt hs.le];/-> ⊢ -d * s⁻¹ = -d / s -/ rfl
 simp only [Pi.inv_apply,e,Ga,Real.sqrt_mul Real.pi_pos.le]
 --> ⊢ -(2 / √Real.pi * Real.exp (-d / s) * (-(1 / (2 * √s)) / √s ^ 2)) = Real.pi * (Real.exp (-d / s) / (√Real.pi * √s) ^ 3)
 field_simp; /-> ⊢ √Real.pi ^ 2 = Real.pi -/ exact Real.sq_sqrt Real.pi_pos.le
lemma Pht (d) : Tendsto (fun s => -Ef d (√s)⁻¹) atTop (𝓝 0) := by
 simpa [show Ef d 0=0 by simp [Ef]] using ((Efd d 0).continuousAt.tendsto.comp (tendsto_inv_atTop_zero.comp Real.tendsto_sqrt_atTop)).neg
abbrev mp : Measure ℝ := volume.restrict (Set.Ioi 0)
lemma Phi {s} (hs : 0<s) (d) : HI mp (fun u => Real.pi*Ga (s+u) d) (Ph s d) := by
 have D : ∀ u ∈ Set.Ici (0:ℝ), HasDerivAt (fun u => -Ef d (√(s+u))⁻¹) (Real.pi*Ga (s+u) d) u := fun u h => (Phd (add_pos_of_pos_of_nonneg hs h) d).comp_const_add s u
 have T := (Pht d).comp (tendsto_atTop_add_const_left _ s tendsto_id)
 --> T : Tendsto ((fun s => -Ef d (√s)⁻¹) ∘ fun x => s + id x) atTop (𝓝 0)
 have P : ∀ u ∈ Set.Ioi (0:ℝ), 0 ≤ Real.pi*Ga (s+u) d := fun _ _ => mul_nonneg Real.pi_pos.le (Ga0 ..)
 exact ⟨integrableOn_Ioi_deriv_of_nonneg' D P T,by rw [integral_Ioi_of_hasDerivAt_of_nonneg' D P T,PhE hs];/-> ⊢ 0 - -Ef d (√(s + 0))⁻¹ = Ef d (√s)⁻¹ -/ simp⟩
lemma Efl {r : ℝ} (h : 0<r) : Tendsto (Ef (r^2)) atTop (𝓝 (1/r)) := by
 have := (intervalIntegral_tendsto_integral_Ioi 0 (integrable_exp_neg_mul_sq (pow_pos h 2)).integrableOn tendsto_id).const_mul (2/√Real.pi)
 --> this : Tendsto (fun x => 2 / √Real.pi * ∫ (x : ℝ) in 0..id x, Real.exp (-r ^ 2 * x ^ 2)) atTop (𝓝 (2 / √Real.pi * ∫ (x : ℝ) in Set.Ioi 0, Real.exp (-r ^ 2 * x ^ 2) ∂volume))
 rwa [integral_gaussian_Ioi,Real.sqrt_div Real.pi_pos.le,Real.sqrt_sq h.le,show 2/√Real.pi*(√Real.pi/r/2)=1/r by field_simp] at this
lemma Phle {s r : ℝ} (hs : 0<s) (h : 0<r) : Ph s (r^2) ≤ 1/r := by rw [PhE hs]; exact (Efm _).ge_of_tendsto (Efl h) _
lemma Coi {r : ℝ} (h : 0<r) : ∫ u, Real.pi*Ga u (r^2) ∂mp = 1/r := by
 let F := Function.update (fun s => -Ef (r^2) (√s)⁻¹) 0 (-(1/r))
 have e (x : ℝ) (h : 0<x) : F x= -Ef (r^2) (√x)⁻¹ := by simp [F,h.ne']
 rw [integral_Ioi_of_hasDerivAt_of_nonneg (g:=F) (l:=0)]
 --> ⊢ 0 - F 0 = 1 / r
 · simp [F]
 --> ⊢ ContinuousWithinAt F (Set.Ici 0) 0
 · rw [continuousWithinAt_update_same,Set.Ici_sdiff_left]
   --> ⊢ Tendsto (fun s => -Ef (r ^ 2) (√s)⁻¹) (𝓝[>] 0) (𝓝 (-(1 / r)))
   simpa using ((Efl h).comp (Real.tendsto_sqrt_atTop.comp tendsto_inv_nhdsGT_zero)).neg
 --> ⊢ ∀ x ∈ Set.Ioi 0, HasDerivAt F (Real.pi * Ga x (r ^ 2)) x
 · exact fun x h => (Phd h _).congr_of_eventuallyEq ((lt_mem_nhds h).mono e)
 --> ⊢ ∀ x ∈ Set.Ioi 0, 0 ≤ Real.pi * Ga x (r ^ 2)
 · exact fun _ _ => mul_nonneg Real.pi_pos.le (Ga0 ..)
 --> ⊢ Tendsto F atTop (𝓝 0)
 · exact (Pht _).congr' ((eventually_gt_atTop 0).mono fun x h => (e x h).symm)
lemma Gcv {s t} (hs : 0<s) (ht : 0 ≤ t) (A B) : HI volume (fun x => G s A x*∫ u, Real.pi*Ga (t+u) (‖x-B‖^2) ∂mp) (Ph (s+t) (‖A-B‖^2)) := by
 refine ((Phi (by positivity : 0<s+t) (‖A-B‖^2)).ton (ν:=volume) (fun p : ℝ×Space => G s A p.2*(Real.pi*Ga (t+p.1) (‖p.2-B‖^2))) (by unfold G Ga;fun_prop) (fun _ => by unfold G Ga;positivity) ?_).right.to (fun x => by dsimp only;rw [integral_const_mul]) rfl
 --> ⊢ ∀ᵐ (x : ℝ) ∂mp, HI volume (fun y => G s A (x, y).2 * (Real.pi * Ga (t + (x, y).1) (‖(x, y).2 - B‖ ^ 2))) (Real.pi * Ga (s + t + x) (‖A - B‖ ^ 2))
 filter_upwards [ae_restrict_mem measurableSet_Ioi] with u hu
 --> u : ℝ;  hu : u ∈ Set.Ioi 0
 --> ⊢ HI volume (fun y => G s A y * (Real.pi * Ga (t + u) (‖y - B‖ ^ 2))) (Real.pi * Ga (s + t + u) (‖A - B‖ ^ 2))
 exact ((GG hs (add_pos_of_nonneg_of_pos ht hu) A B).mul Real.pi).to (fun x => by simp only [G];ring) (by simp [G,add_assoc])
lemma GC {s} (hs : 0<s) (A B) : HI volume (fun x => G s A x/‖x-B‖) (Ph s (‖A-B‖^2)) := by
 have := Gcv hs le_rfl A B
 --> this : HI volume (fun x => G s A x * ∫ (u : ℝ), Real.pi * Ga (0 + u) (‖x - B‖ ^ 2) ∂mp) (Ph (s + 0) (‖A - B‖ ^ 2))
 simp only [add_zero,zero_add] at this
 --> this : HI volume (fun x => G s A x * ∫ (u : ℝ), Real.pi * Ga u (‖x - B‖ ^ 2) ∂mp) (Ph s (‖A - B‖ ^ 2))
 apply this.ae
 --> ⊢ ∀ᵐ (x : Space), G s A x * ∫ (u : ℝ), Real.pi * Ga u (‖x - B‖ ^ 2) ∂mp = G s A x / ‖x - B‖
 filter_upwards [volume.ae_ne B] with x h
 --> x : Space;  h : x ≠ B
 rw [Coi (norm_sub_pos_iff.2 h)];/-> ⊢ G s A x * (1 / ‖x - B‖) = G s A x / ‖x - B‖ -/ ring
lemma GGC {s t} (hs : 0<s) (ht : 0<t) (A B) : HI (volume.prod volume) (fun p : Space×Space => G s A p.1*G t B p.2/‖p.1-p.2‖) (Ph (s+t) (‖A-B‖^2)) := by
 refine (Gcv hs ht.le A B).ton _ (by unfold G Ga;fun_prop) (fun _ => by unfold G Ga;positivity) (.of_forall fun x => ?_)
 --> x : Space
 --> ⊢ HI volume (fun y => G s A (x, y).1 * G t B (x, y).2 / ‖(x, y).1 - (x, y).2‖) (G s A x * ∫ (u : ℝ), Real.pi * Ga (t + u) (‖x - B‖ ^ 2) ∂mp)
 exact ((GC ht B x).mul (G s A x)).to (fun y => by rw [norm_sub_rev];ring) (by rw [(Phi ht _).2,norm_sub_rev])
lemma Ppsd {ι} (S : Finset ι) (s c : ι → ℝ) (R : ι → Space) (h : ∀ i ∈ S, 0<s i) : 0 ≤ ∑ i ∈ S, ∑ j ∈ S, c i*c j*Ph (s i+s j) (‖R i-R j‖^2) := by
 rw [←(HI.sum S fun i a => HI.sum S fun j b => (Phi (add_pos (h i a) (h j b)) (‖R i-R j‖^2)).mul (c i*c j)).2]
 --> ⊢ 0 ≤ ∫ (x : ℝ), (fun x => ∑ i ∈ S, ∑ i_1 ∈ S, c i * c i_1 * (Real.pi * Ga (s i + s i_1 + x) (‖R i - R i_1‖ ^ 2))) x ∂mp
 refine setIntegral_nonneg measurableSet_Ioi fun u (hu : 0<u) => ?_
 --> u : ℝ;  hu : 0 < u
 --> ⊢ 0 ≤ ∑ i ∈ S, ∑ i_1 ∈ S, c i * c i_1 * (Real.pi * Ga (s i + s i_1 + u) (‖R i - R i_1‖ ^ 2))
 have p i a := add_pos (h i a) (half_pos hu)
 --> p : ∀ i ∈ S, 0 < s i + u / 2
 refine HI.nn (μ:=volume) (f:=fun x => Real.pi*(∑ i ∈ S, c i*G (s i+u/2) (R i) x)^2) ?_ fun _ => by positivity
 --> ⊢ HI volume (fun x => Real.pi * (∑ i ∈ S, c i * G (s i + u / 2) (R i) x) ^ 2) (∑ i ∈ S, …)
 refine (HI.sum S fun i a => HI.sum S fun j b => ((GG (p i a) (p j b) (R i) (R j)).mul Real.pi).mul (c i*c j)).to (fun x => ?_) ?_
 --> x : Space
 --> ⊢ ∑ i ∈ S, ∑ i_1 ∈ S, c i * c i_1 * (Real.pi * (G (s i + u / 2) (R i) x * G (s i_1 + u / 2) (R i_1) x)) = …
 · rw [sq,sum_mul_sum];simp only [mul_sum];congr! 2;/-> x✝¹ : ι;  a✝¹ : x✝¹ ∈ S;  x✝ : ι;  a✝ : x✝ ∈ S  ⊢ c x✝¹ * c x✝ * (Real.pi * (G (s x✝¹ + u / 2) (R x✝¹) x * G (s x✝ + u / 2) (R x✝) x)) = Real.pi * (c x✝¹ * G (s x✝¹ + u / 2) (R x✝¹) x * (c x✝ * G (s x✝ + u / 2) (R x✝) x)) -/ ring
 --> ⊢ ∑ i ∈ S, ∑ i_1 ∈ S, c i * c i_1 * (Real.pi * G (s i + u / 2 + (s i_1 + u / 2)) (R i_1) (R i)) = ∑ i ∈ S, …
 · unfold G; congr! 5;/-> x✝¹ : ι;  a✝¹ : x✝¹ ∈ S;  x✝ : ι;  a✝ : x✝ ∈ S  ⊢ s x✝¹ + u / 2 + (s x✝ + u / 2) = s x✝¹ + s x✝ + u -/ ring
lemma Ph0 (s d) : 0 ≤ Ph s d := mul_nonneg (by positivity) (intervalIntegral.integral_nonneg zero_le_one fun u _ => by simp;positivity)
lemma Phb {s t d} (hs : 0<s) (h : s ≤ t) (hd : 0 ≤ d) : Ph t d ≤ Ph s 0 := by
 rw [PhE hs,PhE (hs.trans_le h)]
 --> ⊢ Ef d (√t)⁻¹ ≤ Ef 0 (√s)⁻¹
 refine (Efm d (show _ ≤ (√s)⁻¹ by gcongr)).trans (mul_le_mul_of_nonneg_left ?_ (by positivity))
 --> ⊢ ∫ (t : ℝ) in 0..(√s)⁻¹, Real.exp (-d * t ^ 2) ≤ ∫ (t : ℝ) in 0..(√s)⁻¹, Real.exp (-0 * t ^ 2)
 refine intervalIntegral.integral_mono (by positivity) (Continuous.intervalIntegrable (by fun_prop) _ _) (Continuous.intervalIntegrable (by fun_prop) _ _) fun x => ?_
 --> x : ℝ  ⊢ Real.exp (-d * x ^ 2) ≤ Real.exp (-0 * x ^ 2)
 dsimp only; gcongr
lemma Pfe {s} (hs : 0<s) (d) : Pf s d=Ph s d := by
 unfold Pf;split_ifs with h
 --> h : 1e-12 < d  ⊢ erf √(d / s) / √d = Ph s d
 · have h : 0<d := lt_trans (by norm_num) h
   have := rPh hs √d
   --> this : √d * Ph s (√d ^ 2) = Ef 1 (√d / √s)
   rw [Real.sq_sqrt h.le] at this
   --> this : √d * Ph s d = Ef 1 (√d / √s)
   rw [div_eq_iff (by positivity),mul_comm,this,Real.sqrt_div h.le];/-> ⊢ erf (√d / √s) = Ef 1 (√d / √s) -/ simp [Ef,Numerics.erf]
 --> h : ¬1e-12 < d  ⊢ Ph s d = Ph s d
 · rfl
abbrev Cf (n : ℕ) := Fin n → Space
lemma pi1 {n} (f : Fin n → Space → ℝ) (a : Fin n → ℝ) (h : ∀ k, HI volume (f k) (a k)) (i : Fin n) {g : Space → ℝ} {b} (hg : HI volume g b) : HI volume (fun x : Cf n => g (x i)*∏ k ∈ univ.erase i, f k (x k)) (b*∏ k ∈ univ.erase i, a k) := by
 have this (k) : HI volume (fun x => if k=i then g x else f k x) (if k=i then b else a k) := by split_ifs;/-> h✝ : k = i  ⊢ HI volume (fun x => g x) b -/ exacts [hg,h k]
 refine (HI.pi this).to (fun x => ?_) ?_ <;>
 · rw [←mul_prod_erase _ _ (mem_univ i),if_pos rfl];congr 1;exact prod_congr rfl fun k h => if_neg (ne_of_mem_erase h)
lemma pi2 {n} (f : Fin (n+2) → Space → ℝ) (a : Fin (n+2) → ℝ) (h : ∀ k, HI volume (f k) (a k)) (i j) (ne : j≠i) {b} (hg : HI (volume.prod volume) (fun p : Space×Space => f i p.1*f j p.2/‖p.1-p.2‖) b) : HI volume (fun x : Cf (n+2) => (∏ k, f k (x k))/‖x i-x j‖) (b*∏ k, if k=i ∨ k=j then 1 else a k) := by
 obtain ⟨j,rfl⟩ := Fin.exists_succAbove_eq ne
 --> j : Fin (n + 1);  ne : i.succAbove j ≠ i
 --> hg : HI (volume.prod volume) (fun p => f i p.1 * f (i.succAbove j) p.2 / ‖p.1 - p.2‖) b
 --> ⊢ HI volume (fun x => (∏ k, f k (x k)) / ‖x i - x (i.succAbove j)‖) (b * ∏ k, if k = i ∨ k = i.succAbove j then 1 else a k)
 have m1 := volume_preserving_piFinSuccAbove (fun _ => Space) i
 --> m1 : MeasurePreserving (⇑(MeasurableEquiv.piFinSuccAbove (fun x => Space) i)) volume volume
 have m2 := (MeasurePreserving.id (volume : Measure Space)).prod (volume_preserving_piFinSuccAbove (fun _ => Space) j)
 --> m2 : MeasurePreserving (Prod.map id ⇑(MeasurableEquiv.piFinSuccAbove (fun x => Space) j)) (volume.prod volume) (volume.prod volume)
 have m3 := (measurePreserving_prodAssoc (volume : Measure Space) (volume : Measure Space) (volume : Measure (Cf n))).symm
 --> m3 : MeasurePreserving (⇑MeasurableEquiv.prodAssoc.symm) (volume.prod (volume.prod volume)) ((volume.prod volume).prod volume)
 refine ((((hg.prod (HI.pi fun k => h (i.succAbove (j.succAbove k)))).comp m3).comp m2).comp m1).to (fun x => ?_) ?_
 --> x : Fin (n + 1 + 1) → Space  ⊢ (long)
 · rw [Fin.prod_univ_succAbove _ i,Fin.prod_univ_succAbove _ j,←mul_assoc,div_mul_eq_mul_div];rfl
 --> ⊢ b * ∏ i_1, a (i.succAbove (j.succAbove i_1)) = b * ∏ k, if k = i ∨ k = i.succAbove j then 1 else a k
 · rw [Fin.prod_univ_succAbove _ i,Fin.prod_univ_succAbove _ j];/-> ⊢ … = b * ((if i = i ∨ i = i.succAbove j then 1 else a i) * ((if i.succAbove j = i ∨ i.succAbove j = i.succAbove j then 1 else a (i.succAbove j)) * ∏ i_1, if i.succAbove (j.succAbove i_1) = i ∨ i.succAbove (j.succAbove i_1) = i.succAbove j then 1 else a (i.succAbove (j.succAbove i_1)))) -/ simp
def Rn (A : ℕ) : Space := WithLp.toLp 2 fun k => RR A k
def Vn (x : Space) := ∑ A ∈ range 36, (ZZ A:ℝ)/‖x-Rn A‖
def Vt {n} (x : Cf n) := (∑ i, ∑ j, 1/‖x i-x j‖)/2-∑ i, Vn (x i)+EN
def pd (f : Space → ℝ) (k : Fin 3) (x : Space) := fderiv ℝ f x (EuclideanSpace.single k 1)
def PD {n} (f : Cf n → ℝ) (i : Fin n) (k : Fin 3) (x : Cf n) := fderiv ℝ f x (Pi.single i (EuclideanSpace.single k 1))
lemma dde (A B) : dd A B=‖Rn A-Rn B‖^2 := by rw [nsq,dd,sum_range];/-> ⊢ ∑ i, (RR A ↑i - RR B ↑i) ^ 2 = ∑ k, (Rn A - Rn B).ofLp k ^ 2 -/ rfl
section
variable {n : ℕ} (sp : Fin n → Prop)
def SG : Subgroup (Equiv.Perm (Fin n)) where
 carrier := {σ | ∀ k, sp (σ k) ↔ sp k}
 one_mem' := fun _ => Iff.rfl
 mul_mem' := fun a b k => (a _).trans (b k)
 inv_mem' := fun {σ} a k => by simpa using (a (σ⁻¹ k)).symm
instance : Fintype (SG sp) := Fintype.ofFinite _
variable {sp}
def sg (σ : SG sp) : ℝ := ((Equiv.Perm.sign σ.1:ℤ):ℝ)
lemma sg2 (σ : SG sp) : sg σ*sg σ=1 := by unfold sg; rcases Int.units_eq_one_or (Equiv.Perm.sign σ.1) with h|h <;> simp [h]
def sw {i j} (h : sp i ↔ sp j) : SG sp := ⟨Equiv.swap i j,fun k => by rw [Equiv.swap_apply_def];split_ifs <;> simp_all⟩
lemma sgw {i j} (h : sp i ↔ sp j) (ne : i≠j) (σ : SG sp) : sg (σ*sw h)= -sg σ := by simp [sg,sw,ne]
def Sl (sp : Fin n → Prop) (φ : Fin n → Space → ℝ) (x : Cf n) := ∑ σ : SG sp, sg σ*∏ k, φ (σ.1 k) (x k)
lemma Sla (φ : Fin n → Space → ℝ) {i j} (ne : i≠j) (h : sp i ↔ sp j) (x : Cf n) : Sl sp φ (x ∘ Equiv.swap i j)= -Sl sp φ x := by
 unfold Sl
 --> ⊢ ∑ σ, sg σ * ∏ k, φ (↑σ k) ((x ∘ ⇑(Equiv.swap i j)) k) = -∑ σ, sg σ * ∏ k, φ (↑σ k) (x k)
 rw [←Equiv.sum_comp (Equiv.mulRight (sw h)),←sum_neg_distrib]
 --> ⊢ ∑ i_1, sg ((Equiv.mulRight (sw h)) i_1) * ∏ k, φ (↑((Equiv.mulRight (sw h)) i_1) k) ((x ∘ ⇑(Equiv.swap i j)) k) = ∑ x_1, -(sg x_1 * ∏ k, φ (↑x_1 k) (x k))
 refine sum_congr rfl fun σ _ => ?_
 --> σ : ↥(SG sp);  x✝ : σ ∈ univ
 --> ⊢ sg ((Equiv.mulRight (sw h)) σ) * ∏ k, φ (↑((Equiv.mulRight (sw h)) σ) k) ((x ∘ ⇑(Equiv.swap i j)) k) = -(sg σ * ∏ k, φ (↑σ k) (x k))
 rw [←Equiv.prod_comp (Equiv.swap i j) fun k => φ (σ.1 k) (x k),←neg_mul,←sgw h ne];/-> ⊢ … = sg (σ * sw h) * ∏ i_1, φ (↑σ ((Equiv.swap i j) i_1)) (x ((Equiv.swap i j) i_1)) -/ rfl
lemma two (σ τ : Equiv.Perm (Fin n)) (i j) (h : ∀ k, k≠i → k≠j → σ k=τ k) : τ=σ ∨ τ=σ*Equiv.swap i j := …  -- left out, as it's much like another proof
def ON (sp : Fin n → Prop) (φ : Fin n → Space → ℝ) := ∀ a b, (sp a ↔ sp b) → HI volume (fun x => φ a x*φ b x) (if a=b then 1 else 0)
lemma ON.p {φ} (o : ON sp φ) (σ τ : SG sp) (k) : HI volume (fun x => φ (σ.1 k) x*φ (τ.1 k) x) (if σ.1 k=τ.1 k then 1 else 0) := o _ _ ((σ.2 k).trans (τ.2 k).symm)
def Sm (sp : Fin n → Prop) (φ u : Fin n → Space → ℝ) (i) (x : Cf n) := ∑ σ : SG sp, sg σ*(u (σ.1 i) (x i)*∏ k ∈ univ.erase i, φ (σ.1 k) (x k))
lemma Sme (φ i x) : Sm sp φ φ i x=Sl sp φ x := sum_congr rfl fun σ _ => by rw [←mul_prod_erase _ _ (mem_univ i)]
lemma Sl1 {φ} (o : ON sp φ) (u : Fin n → Space → ℝ) (w : Space → ℝ) (T : Fin n → Fin n → ℝ) (h : ∀ a b, HI volume (fun x => w x*(u a x*u b x)) (T a b)) (i) : HI volume (fun x : Cf n => w (x i)*Sm sp φ u i x^2) (∑ σ : SG sp, T (σ.1 i) (σ.1 i)) := by
 refine (HI.sum univ fun σ _ => HI.sum univ fun τ _ => (pi1 _ _ (o.p σ τ) i (h (σ.1 i) (τ.1 i))).mul (sg σ*sg τ)).to (fun x => ?_) (sum_congr rfl fun σ _ => ?_)
 --> x : Cf n
 --> ⊢ ∑ i_1, ∑ i_2, sg i_1 * sg i_2 * (w (x i) * (u (↑i_1 i) (x i) * u (↑i_2 i) (x i)) * ∏ k ∈ univ.erase i, φ (↑i_1 k) (x k) * φ (↑i_2 k) (x k)) = w (x i) * Sm sp φ u i x ^ 2
 · rw [Sm,sq,sum_mul_sum];simp only [mul_sum,prod_mul_distrib];congr! 2;/-> x✝¹ : ↥(SG sp);  a✝¹ : x✝¹ ∈ univ;  x✝ : ↥(SG sp);  a✝ : x✝ ∈ univ  ⊢ sg x✝¹ * sg x✝ * (w (x i) * (u (↑x✝¹ i) (x i) * u (↑x✝ i) (x i)) * ((∏ x_1 ∈ univ.erase i, φ (↑x✝¹ x_1) (x x_1)) * ∏ x_1 ∈ univ.erase i, φ (↑x✝ x_1) (x x_1))) = w (x i) * (sg x✝¹ * (u (↑x✝¹ i) (x i) * ∏ k ∈ univ.erase i, φ (↑x✝¹ k) (x k)) * (sg x✝ * (u (↑x✝ i) (x i) * ∏ k ∈ univ.erase i, φ (↑x✝ k) (x k)))) -/ ring
 --> σ : ↥(SG sp);  x✝ : σ ∈ univ
 --> ⊢ ∑ i_1, sg σ * sg i_1 * (T (↑σ i) (↑i_1 i) * ∏ k ∈ univ.erase i, if ↑σ k = ↑i_1 k then 1 else 0) = T (↑σ i) (↑σ i)
 · rw [Fintype.sum_eq_single σ]
   --> ⊢ sg σ * sg σ * (T (↑σ i) (↑σ i) * ∏ k ∈ univ.erase i, if ↑σ k = ↑σ k then 1 else 0) = T (↑σ i) (↑σ i)
   · simp [sg2]
   --> ⊢ ∀ (x : ↥(SG sp)), x ≠ σ → sg σ * sg x * (T (↑σ i) (↑x i) * ∏ k ∈ univ.erase i, if ↑σ k = ↑x k then 1 else 0) = 0
   intro τ ne
   --> τ : ↥(SG sp);  ne : τ ≠ σ
   --> ⊢ sg σ * sg τ * (T (↑σ i) (↑τ i) * ∏ k ∈ univ.erase i, if ↑σ k = ↑τ k then 1 else 0) = 0
   rw [prod_boole,if_neg];/-> ⊢ sg σ * sg τ * (T (↑σ i) (↑τ i) * 0) = 0 -/ simp
   --> ⊢ ¬∀ i_1 ∈ univ.erase i, ↑σ i_1 = ↑τ i_1
   intro h
   --> h : ∀ i_1 ∈ univ.erase i, ↑σ i_1 = ↑τ i_1  ⊢ False
   rcases two σ.1 τ.1 i i (fun k a _ => h k (by simp [a])) with e|e
   --> e : ↑τ = ↑σ
   · exact ne (Subtype.ext e)
   --> e : ↑τ = ↑σ * Equiv.swap i i
   · exact ne (Subtype.ext (by rw [e,Equiv.swap_self];/-> ⊢ ↑σ * Equiv.refl (Fin n) = ↑σ -/ rfl))
lemma Sld {φ : Fin n → Space → ℝ} (h : ∀ a, Differentiable ℝ (φ a)) (i k x) : PD (Sl sp φ) i k x=Sm sp φ (fun a => pd (φ a) k) i x := by
 have D (a j) : HasFDerivAt (fun x : Cf n => φ a (x j)) ((fderiv ℝ (φ a) (x j)).comp (ContinuousLinearMap.proj j)) x := (h a _).hasFDerivAt.comp x (hasFDerivAt_apply j x)
 unfold PD Sl
 --> ⊢ (fderiv ℝ (fun x => ∑ σ, sg σ * ∏ k, φ (↑σ k) (x k)) x) (Pi.single i (EuclideanSpace.single k 1)) = Sm sp φ (fun a => pd (φ a) k) i x
 rw [(HasFDerivAt.fun_sum (u:=univ) fun (σ : SG sp) _ => (HasFDerivAt.finset_prod (u:=univ) fun j _ => D (σ.1 j) j).const_mul (sg σ)).fderiv]
 --> ⊢ (∑ i, sg i • ∑ i_1, (∏ j ∈ univ.erase i_1, φ (↑i j) (x j)) • fderiv ℝ (φ (↑i i_1)) (x i_1) ∘SL ContinuousLinearMap.proj i_1) … = Sm sp φ (fun a => pd (φ a) k) i x
 simp only [ContinuousLinearMap.sum_apply,ContinuousLinearMap.smul_apply,Sm,smul_eq_mul]
 --> ⊢ ∑ x_1, sg x_1 * ∑ x_2, (∏ j ∈ univ.erase x_2, φ (↑x_1 j) (x j)) * (fderiv ℝ (φ (↑x_1 x_2)) (x x_2) ∘SL ContinuousLinearMap.proj x_2) … = ∑ x_1, sg x_1 * (pd (φ (↑x_1 i)) k (x i) * ∏ k ∈ univ.erase i, φ (↑x_1 k) (x k))
 congr! 2
 --> x✝ : ↥(SG sp);  a✝ : x✝ ∈ univ
 --> ⊢ ∑ x_1, (∏ j ∈ univ.erase x_1, φ (↑x✝ j) (x j)) * (fderiv ℝ (φ (↑x✝ x_1)) (x x_1) ∘SL ContinuousLinearMap.proj x_1) … = pd (φ (↑x✝ i)) k (x i) * ∏ k ∈ univ.erase i, φ (↑x✝ k) (x k)
 rw [Fintype.sum_eq_single i]
 --> ⊢ (∏ j ∈ univ.erase i, φ (↑x✝ j) (x j)) * (fderiv ℝ (φ (↑x✝ i)) (x i) ∘SL ContinuousLinearMap.proj i) … = …
 · simp [pd,mul_comm]
 --> ⊢ ∀ (x_1 : Fin n), x_1 ≠ i → … = 0
 · intro j h;/-> j : Fin n;  h : j ≠ i  ⊢ (∏ j ∈ univ.erase j, φ (↑x✝ j) (x j)) * (fderiv ℝ (φ (↑x✝ j)) (x j) ∘SL ContinuousLinearMap.proj j) … = 0 -/ simp [h]
end
lemma Sl2 {n} {sp : Fin (n+2) → Prop} [DecidablePred sp] {φ} (o : ON sp φ) (J : Fin (n+2) → Fin (n+2) → Fin (n+2) → Fin (n+2) → ℝ) (h : ∀ a b c d, HI (volume.prod volume) (fun p : Space×Space => φ a p.1*φ b p.1*(φ c p.2*φ d p.2)/‖p.1-p.2‖) (J a b c d)) (i j) : HI volume (fun x => Sl sp φ x^2/‖x i-x j‖) (∑ σ : SG sp, (J (σ.1 i) (σ.1 i) (σ.1 j) (σ.1 j)-if (sp (σ.1 i) ↔ sp (σ.1 j)) then J (σ.1 i) (σ.1 j) (σ.1 j) (σ.1 i) else 0)) := by
 by_cases ne : j=i
 --> ne : j = i
 · simp [ne,HI]
 --> ne : ¬j = i
 refine (HI.sum univ fun σ _ => HI.sum univ fun τ _ => (pi2 _ _ (o.p σ τ) i j ne (h (σ.1 i) (τ.1 i) (σ.1 j) (τ.1 j))).mul (sg σ*sg τ)).to (fun x => ?_) (sum_congr rfl fun σ _ => ?_)
 --> x : Cf (n + 2)
 --> ⊢ ∑ i_1, ∑ i_2, sg i_1 * sg i_2 * ((∏ k, φ (↑i_1 k) (x k) * φ (↑i_2 k) (x k)) / ‖x i - x j‖) = Sl sp φ x ^ 2 / ‖x i - x j‖
 · rw [Sl,sq,sum_mul_sum];simp only [sum_div,prod_mul_distrib];congr! 2;/-> x✝¹ : ↥(SG sp);  a✝¹ : x✝¹ ∈ univ;  x✝ : ↥(SG sp);  a✝ : x✝ ∈ univ  ⊢ sg x✝¹ * sg x✝ * (((∏ x_1, φ (↑x✝¹ x_1) (x x_1)) * ∏ x_1, φ (↑x✝ x_1) (x x_1)) / ‖x i - x j‖) = (sg x✝¹ * ∏ k, φ (↑x✝¹ k) (x k)) * (sg x✝ * ∏ k, φ (↑x✝ k) (x k)) / ‖x i - x j‖ -/ ring
 --> σ : ↥(SG sp);  x✝ : σ ∈ univ
 --> ⊢ ∑ i_1, sg σ * sg i_1 * (J (↑σ i) (↑i_1 i) (↑σ j) (↑i_1 j) * ∏ k, if k = i ∨ k = j then 1 else if ↑σ k = ↑i_1 k then 1 else 0) = J (↑σ i) (↑σ i) (↑σ j) (↑σ j) - …
 have Z (τ : SG sp) (a : τ≠σ) (b : τ.1≠σ.1*Equiv.swap i j) : (∏ k, if k=i ∨ k=j then (1:ℝ) else if σ.1 k=τ.1 k then 1 else 0)=0 := by
  have := mt (two σ.1 τ.1 i j) (not_or.2 ⟨fun e => a (Subtype.ext e),b⟩)
  --> this : ¬∀ (k : Fin (n + 2)), k ≠ i → k ≠ j → ↑σ k = ↑τ k
  push Not at this
  --> this : ∃ k, k ≠ i ∧ k ≠ j ∧ ↑σ k ≠ ↑τ k
  obtain ⟨k,p,q,r⟩ := this
  --> k : Fin (n + 2);  p : k ≠ i;  q : k ≠ j;  r : ↑σ k ≠ ↑τ k
  exact prod_eq_zero (mem_univ k) (by simp [p,q,r])
 have S : ∀ k, sp (σ.1 k) ↔ sp k := σ.2
 simp only [S]
 --> ⊢ … = J (↑σ i) (↑σ i) (↑σ j) (↑σ j) - if sp i ↔ sp j then J (↑σ i) (↑σ j) (↑σ j) (↑σ i) else 0
 by_cases e : sp i ↔ sp j
 --> e : sp i ↔ sp j
 · rw [if_pos e,Fintype.sum_eq_add σ (σ*sw e) (by simp [sw,Subtype.ext_iff,Ne.symm ne]) fun τ h => by rw [Z τ h.1 fun e => h.2 (Subtype.ext e)];/-> τ : ↥(SG sp);  h : τ ≠ σ ∧ τ ≠ σ * sw e  ⊢ sg σ * sg τ * (J (↑σ i) (↑τ i) (↑σ j) (↑τ j) * 0) = 0 -/ simp]
   --> ⊢ sg σ * sg σ * (J (↑σ i) (↑σ i) (↑σ j) (↑σ j) * ∏ k, if k = i ∨ k = j then 1 else if ↑σ k = ↑σ k then 1 else 0) + sg σ * sg (σ * sw e) * (J (↑σ i) (↑(σ * sw e) i) (↑σ j) (↑(σ * sw e) j) * ∏ k, if k = i ∨ k = j then 1 else if ↑σ k = ↑(σ * sw e) k then 1 else 0) = J (↑σ i) (↑σ i) (↑σ j) (↑σ j) - J (↑σ i) (↑σ j) (↑σ j) (↑σ i)
   rw [prod_eq_one (by simp),prod_eq_one,sgw e (Ne.symm ne)]
   --> ⊢ sg σ * sg σ * (J (↑σ i) (↑σ i) (↑σ j) (↑σ j) * 1) + sg σ * -sg σ * (… * 1) = …
   · simp [sg2,sw,sub_eq_add_neg]
   --> ⊢ ∀ x ∈ univ, (if x = i ∨ x = j then 1 else if ↑σ x = ↑(σ * sw e) x then 1 else 0) = 1
   · intro k _;/-> k : Fin (n + 2);  a✝ : k ∈ univ  ⊢ (if k = i ∨ k = j then 1 else if ↑σ k = ↑(σ * sw e) k then 1 else 0) = 1 -/ by_cases a : k=i <;> by_cases b : k=j <;> simp [sw,Equiv.swap_apply_def,a,b]
 --> e : ¬(sp i ↔ sp j)
 · rw [if_neg e,Fintype.sum_eq_single σ]
   --> ⊢ sg σ * sg σ * (J (↑σ i) (↑σ i) (↑σ j) (↑σ j) * ∏ k, if k = i ∨ k = j then 1 else if ↑σ k = ↑σ k then 1 else 0) = J (↑σ i) (↑σ i) (↑σ j) (↑σ j) - 0
   · simp [sg2]
   --> ⊢ ∀ (x : ↥(SG sp)), x ≠ σ → sg σ * sg x * (J (↑σ i) (↑x i) (↑σ j) (↑x j) * ∏ k, if k = i ∨ k = j then 1 else if ↑σ k = ↑x k then 1 else 0) = 0
   intro τ h
   --> τ : ↥(SG sp);  h : τ ≠ σ
   --> ⊢ sg σ * sg τ * (J (↑σ i) (↑τ i) (↑σ j) (↑τ j) * ∏ k, if k = i ∨ k = j then 1 else if ↑σ k = ↑τ k then 1 else 0) = 0
   rw [Z τ h];/-> ⊢ sg σ * sg τ * (J (↑σ i) (↑τ i) (↑σ j) (↑τ j) * 0) = 0 -/ simp
   --> ⊢ ↑τ ≠ ↑σ * Equiv.swap i j
   intro k;have := τ.2 i;rw [k] at this;simp [S] at this;/-> k : ↑τ = ↑σ * Equiv.swap i j;  this : sp j ↔ sp i  ⊢ False -/ exact e this.symm
def Bx (a : ℕ) : Space := WithLp.toLp 2 fun k => bx a k
def Px (a b : ℕ) : Space := WithLp.toLp 2 fun k => px a b k
def pr (a : ℕ) := G (bs a) (Bx a)
def orb (i : ℕ) (x : Space) := ∑ a ∈ range nb, CO i a*pr a x
def ct (T : ℕ → ℕ → ℝ) (i j : ℕ) := ∑ a ∈ range nb, ∑ b ∈ range nb, CO i a*CO j b*T a b
lemma cti (u : ℕ → Space → ℝ) (w : Space → ℝ) (T : ℕ → ℕ → ℝ) (h : ∀ a<nb, ∀ b<nb, HI volume (fun x => w x*(u a x*u b x)) (T a b)) (i j) : HI volume (fun x => w x*((∑ a ∈ range nb, CO i a*u a x)*∑ a ∈ range nb, CO j a*u a x)) (ct T i j) :=
 (HI.sum _ fun a p => HI.sum _ fun b q => (h a (mem_range.1 p) b (mem_range.1 q)).mul (CO i a*CO j b)).to (fun x => by rw [sum_mul_sum];simp only [mul_sum];congr! 2;ring) rfl
lemma ctr (T) : ∑ i ∈ range 74, ct T i i=∑ a ∈ range nb, ∑ b ∈ range nb, PP a b*T a b := by
 simp only [ct,PP,sum_mul,sum_comm (s:=range 74) (t:=range nb)]
lemma SSs (a b) : SS a b=SS b a := by unfold SS bd;rw [add_comm];congr! 2;/-> a✝ : x✝ ∈ range 3  ⊢ (bx a x✝ - bx b x✝) ^ 2 = (bx b x✝ - bx a x✝) ^ 2 -/ ring
lemma OOs (i j) : OO i j=OO j i := by simp only [OO,SC,sum_mul];rw [sum_comm];congr! 2;rw [SSs];/-> a✝¹ : x✝¹ ∈ range nb;  a✝ : x✝ ∈ range nb  ⊢ C0 i x✝¹ * SS x✝ x✝¹ * C0 j x✝ = C0 j x✝ * SS x✝ x✝¹ * C0 i x✝¹ -/ ring
lemma orth (h : ∀ i<74, 0<nr i) (i j) (p : i<74) (q : j<74) : ct SS i j=if i=j then 1 else 0 := by
 let N (i j) := ∑ b ∈ range 74, OO i b*WW j b
 let M (i j) := ∑ a ∈ range 74, WW i a*N a j
 have S (i j) : M i j=M j i := by simp only [M,N,mul_sum];rw [sum_comm];congr! 2;rw [OOs];/-> a✝¹ : x✝¹ ∈ range 74;  a✝ : x✝ ∈ range 74  ⊢ WW i x✝ * (OO x✝¹ x✝ * WW j x✝¹) = WW j x✝¹ * (OO x✝¹ x✝ * WW i x✝) -/ ring
 have R (i j) (p : i<74) : M i j=N i j-∑ k ∈ range i, N i k/nr k*M k j := by
  have this (a) : WW i a=(if i=a then 1 else 0)-∑ k ∈ range i, N i k/nr k*WW k a := by rw [WW];/-> ⊢ ↑(if i = a then 1 else 0) - ∑ k ∈ range i, ((∑ b ∈ range 74, OO i b * WW k b) / ∑ b ∈ range 74, OO k b * WW k b) * WW k a = … -/ simp [N,nr]
  simp only [M,this,sub_mul,sum_sub_distrib,sum_mul,mul_sum,mul_assoc]
  --> ⊢ ∑ x ∈ range 74, (if i = x then 1 else 0) * N x j - ∑ x ∈ range 74, ∑ x_1 ∈ range i, N i x_1 / nr x_1 * (WW x_1 x * N x j) = N i j - ∑ x ∈ range i, ∑ i_1 ∈ range 74, N i x / nr x * (WW x i_1 * N i_1 j)
  rw [sum_comm];/-> ⊢ … - ∑ y ∈ range i, ∑ x ∈ range 74, N i y / nr y * (WW y x * N x j) = … -/ simp [p]
 have D (i) (p : i<74) (z : ∀ k< i, M i k=0) : M i i=nr i := by
  rw [R i i p,sum_eq_zero fun k h => by rw [S,z k (mem_range.1 h),mul_zero],sub_zero];/-> ⊢ N i i = nr i -/ rfl
 have Z (i) : i<74 → ∀ j< i, M i j=0 := by
  induction i using Nat.strong_induction_on with | _ i ih => ?_
  --> ih : ∀ m < i, m < 74 → ∀ j < m, M m j = 0
  intro p j q
  --> q✝ : j✝ < 74;  p : i < 74;  q : j < i
  rw [R i j p,sum_eq_single_of_mem j (mem_range.2 q),D j (by omega) (ih j q (by omega)),div_mul_cancel₀ _ (h j (by omega)).ne',sub_self]
  --> ⊢ ∀ b ∈ range i, b ≠ j → N i b / nr b * M b j = 0
  intro k a b
  --> k : ℕ;  a : k ∈ range i;  b : k ≠ j  ⊢ N i k / nr k * M k j = 0
  rw [mem_range] at a
  --> a : k < i
  rcases lt_or_gt_of_ne b with b|b
  --> b : k < j
  · rw [S,ih j q (by omega) k b,mul_zero]
  --> b : j < k
  · rw [ih k a (by omega) j b,mul_zero]
 have : ct SS i j=M i j/(√(nr i)*√(nr j)) := by
  simp only [ct,CO,M,N,OO,SC,sum_div,sum_mul,mul_sum,sum_comm (s:=range 74) (t:=range nb)]
  --> ⊢ ∑ x ∈ range nb, ∑ x_1 ∈ range nb, ∑ x_2 ∈ range 74, ∑ i_1 ∈ range 74, WW i i_1 * C0 i_1 x / √(nr i) * (WW j x_2 * C0 x_2 x_1 / √(nr j)) * SS x x_1 = ∑ x ∈ range nb, ∑ x_1 ∈ range nb, ∑ x_2 ∈ range 74, ∑ i_1 ∈ range 74, WW i x_2 * (C0 x_2 x_1 * SS x_1 x * C0 i_1 x * WW j i_1) / (√(nr i) * √(nr j))
  rw [sum_comm];congr! 2;rw [sum_comm];congr! 2;/-> a✝³ : x✝³ ∈ range nb;  a✝² : x✝² ∈ range nb;  a✝¹ : x✝¹ ∈ range 74;  a✝ : x✝ ∈ range 74  ⊢ WW i x✝¹ * C0 x✝¹ x✝² / √(nr i) * (WW j x✝ * C0 x✝ x✝³ / √(nr j)) * SS x✝² x✝³ = WW i x✝¹ * (C0 x✝¹ x✝² * SS x✝² x✝³ * C0 x✝ x✝³ * WW j x✝) / (√(nr i) * √(nr j)) -/ ring
 rw [this]
 --> ⊢ M i j / (√(nr i) * √(nr j)) = if i = j then 1 else 0
 rcases lt_trichotomy i j with e|rfl|e
 --> e : i < j
 · rw [S,Z j q i e];/-> ⊢ 0 / (√(nr i) * √(nr j)) = if i = j then 1 else 0 -/ simp [e.ne]
 --> q : i < 74;  this : ct SS i i = M i i / (√(nr i) * √(nr i))
 --> ⊢ M i i / (√(nr i) * √(nr i)) = if i = i then 1 else 0
 · rw [D i p (Z i p),Real.mul_self_sqrt (h i p).le];/-> ⊢ nr i / nr i = if i = i then 1 else 0 -/ simp [(h i p).ne']
 --> e : j < i
 · rw [Z i p j e];simp [e.ne']
def TV (a b) := SS a b*∑ A ∈ range 36, (ZZ A:ℝ)*Ph (ps a b) (‖Px a b-Rn A‖^2)
def TK (k a b : ℕ) := 4/(bs a*bs b)*SS a b*(ps a b/2+(px a b k-bx a k)*(px a b k-bx b k))
def FF (a b c d) := Ph (ps a b+ps c d) (‖Px a b-Px c d‖^2)
def JJ (i j k l) := ct (fun a b => ct (fun c d => SS a b*SS c d*FF a b c d) k l) i j
lemma orbs (i) : ContDiff ℝ (⊤:ℕ∞) (orb i) := by unfold orb pr G Ga;simp only [nsq];/-> ⊢ ContDiff ℝ ↑⊤ fun x => ∑ x_1 ∈ range nb, CO i x_1 * (Real.exp ((-∑ x_2, (x - Bx x_1).ofLp x_2 ^ 2) / bs x_1) / √(Real.pi * bs x_1) ^ 3) -/ fun_prop
lemma orbd (i k x) : pd (orb i) k x=∑ a ∈ range nb, CO i a*(-2/bs a*(x k-bx a k)*pr a x) := by
 unfold pd orb pr G Ga
 --> ⊢ (fderiv ℝ (fun x => ∑ a ∈ range nb, CO i a * (Real.exp (-‖x - Bx a‖ ^ 2 / bs a) / √(Real.pi * bs a) ^ 3)) x) (EuclideanSpace.single k 1) = ∑ a ∈ range nb, CO i a * (-2 / bs a * (x.ofLp k - bx a ↑k) * (Real.exp (-‖x - Bx a‖ ^ 2 / bs a) / √(Real.pi * bs a) ^ 3))
 simp only [div_eq_mul_inv]
 --> ⊢ (fderiv ℝ (fun x => ∑ x_1 ∈ range nb, CO i x_1 * (Real.exp (-‖x - Bx x_1‖ ^ 2 * (bs x_1)⁻¹) * (√(Real.pi * bs x_1) ^ 3)⁻¹)) x) (EuclideanSpace.single k 1) = ∑ x_1 ∈ range nb, CO i x_1 * (-2 * (bs x_1)⁻¹ * (x.ofLp k - bx x_1 ↑k) * (Real.exp (-‖x - Bx x_1‖ ^ 2 * (bs x_1)⁻¹) * (√(Real.pi * bs x_1) ^ 3)⁻¹))
 erw [(HasFDerivAt.fun_sum (u:=range nb) fun a _ => (((((hasFDerivAt_id x).sub_const (Bx a)).norm_sq.neg.mul_const (bs a)⁻¹).exp).mul_const (√(Real.pi*bs a)^3)⁻¹).const_mul (CO i a)).fderiv]
 --> ⊢ (∑ i_1 ∈ range nb, CO i i_1 • (√(Real.pi * bs i_1) ^ 3)⁻¹ • Real.exp ((-fun x => ‖id x - Bx i_1‖ ^ 2) x * (bs i_1)⁻¹) • (bs i_1)⁻¹ • -(2 • (innerSL ℝ) (id x - Bx i_1) ∘SL ContinuousLinearMap.id ℝ Space)) (EuclideanSpace.single k 1) = …
 rw [ContinuousLinearMap.sum_apply];refine sum_congr rfl fun a _ => ?_
 --> a : ℕ;  x✝ : a ∈ range nb
 --> ⊢ (CO i a • (√(Real.pi * bs a) ^ 3)⁻¹ • Real.exp ((-fun x => ‖id x - Bx a‖ ^ 2) x * (bs a)⁻¹) • (bs a)⁻¹ • -(2 • (innerSL ℝ) (id x - Bx a) ∘SL ContinuousLinearMap.id ℝ Space)) (EuclideanSpace.single k 1) = CO i a * (-2 * (bs a)⁻¹ * (x.ofLp k - bx a ↑k) * (Real.exp (-‖x - Bx a‖ ^ 2 * (bs a)⁻¹) * (√(Real.pi * bs a) ^ 3)⁻¹))
 simp [EuclideanSpace.inner_single_right,show Bx a k=bx a k from rfl,-mul_eq_mul_left_iff];/-> ⊢ CO i a * ((√(Real.pi * bs a) ^ 3)⁻¹ * (Real.exp (-(‖x - Bx a‖ ^ 2 * (bs a)⁻¹)) * ((bs a)⁻¹ * (2 * (x.ofLp k - bx a ↑k))))) = CO i a * (2 * (bs a)⁻¹ * (x.ofLp k - bx a ↑k) * (Real.exp (-(‖x - Bx a‖ ^ 2 * (bs a)⁻¹)) * (√(Real.pi * bs a) ^ 3)⁻¹)) -/ ring
lemma tri (f : ℕ → ℕ → ℝ) (h : ∀ a b, f a b=f b a) (n) : ∑ a ∈ range n, ∑ b ∈ range n, f a b=∑ a ∈ range n, ∑ b ∈ range (a+1), if a=b then f a b else 2*f a b := by
 induction n with
 --> ⊢ ∑ a ∈ range 0, ∑ b ∈ range 0, f a b = ∑ a ∈ range 0, ∑ b ∈ range (a + 1), if a = b then f a b else 2 * f a b
 | zero => simp
 | succ n ih =>
  --> ih : ∑ a ∈ range n, ∑ b ∈ range n, f a b = ∑ a ∈ range n, ∑ b ∈ range (a + 1), if a = b then f a b else 2 * f a b
  --> ⊢ ∑ a ∈ range (n + 1), ∑ b ∈ range (n + 1), f a b = ∑ a ∈ range (n + 1), …
  conv_rhs => rw [sum_range_succ,←ih,sum_range_succ,if_pos rfl,sum_congr rfl fun b h => if_neg (mem_range.1 h).ne',←mul_sum]
  --> ⊢ … = ∑ a ∈ range n, ∑ b ∈ range n, f a b + (2 * ∑ i ∈ range n, f n i + f n n)
  simp only [sum_range_succ,sum_add_distrib,h _ n];/-> ⊢ ∑ x ∈ range n, ∑ b ∈ range n, f x b + ∑ b ∈ range n, f n b + (∑ b ∈ range n, f n b + f n n) = ∑ x ∈ range n, ∑ b ∈ range n, f x b + (2 * ∑ b ∈ range n, f n b + f n n) -/ ring
lemma triS (f : ℕ → ℕ → ℝ) (h : ∀ a b, f a b=f b a) (n) : ∑ a ∈ range n, ∑ b ∈ range n, SS a b*f a b=∑ a ∈ range n, ∑ b ∈ range (a+1), SW a b*f a b := by
 rw [tri _ fun a b => by rw [SSs,h]];/-> ⊢ (∑ a ∈ range n, ∑ b ∈ range (a + 1), if a = b then SS a b * f a b else 2 * (SS a b * f a b)) = … -/ simp only [SW,ite_mul,mul_assoc]
lemma PPs (a b) : PP a b=PP b a := by simp only [PP,mul_comm]
lemma FF1 (a b c d) : FF a b c d=FF b a c d := by simp only [FF,ps,Px,px,add_comm (bs a),mul_comm (bs a) (bs b),add_comm (bs b*_)]
lemma FF2 (a b c d) : FF a b c d=FF c d a b := by rw [FF,add_comm,norm_sub_rev];/-> ⊢ Ph (ps c d + ps a b) (‖Px c d - Px a b‖ ^ 2) = FF c d a b -/ rfl
def Tm (a b c d) := (2*PP a b*PP c d-(PP a c*PP b d+PP a d*PP b c)/2)*FF a b c d
lemma JJs : ∑ i ∈ range 74, ∑ j ∈ range 74, (2*JJ i i j j-JJ i j j i)=∑ a ∈ range nb, ∑ b ∈ range (a+1), SW a b*∑ c ∈ range nb, ∑ d ∈ range (c+1), SW c d*Tm a b c d := by
 have F (a b c d) : FF a b c d=FF a b d c := by rw [FF2,FF1,FF2]
 have this (a b) := triS (Tm a b) (fun c d => by unfold Tm;rw [F,PPs c d];ring) nb
 --> this : ∀ (a b : ℕ), ∑ a_1 ∈ range nb, ∑ b_1 ∈ range nb, SS a_1 b_1 * Tm a b a_1 b_1 = ∑ a_1 ∈ range nb, ∑ b_1 ∈ range (a_1 + 1), SW a_1 b_1 * Tm a b a_1 b_1
 simp only [←this]
 --> ⊢ … = ∑ x ∈ range nb, ∑ x_1 ∈ range (x + 1), SW x x_1 * ∑ a ∈ range nb, ∑ b ∈ range nb, SS a b * Tm x x_1 a b
 rw [←triS _ fun a b => by unfold Tm;congr! 3;rw [FF1,PPs a b];/-> a b x✝¹ : ℕ;  a✝¹ : x✝¹ ∈ range nb;  x✝ : ℕ;  a✝ : x✝ ∈ range nb  ⊢ (2 * PP b a * PP x✝¹ x✝ - (PP a x✝¹ * PP b x✝ + PP a x✝ * PP b x✝¹) / 2) * FF b a x✝¹ x✝ = (2 * PP b a * PP x✝¹ x✝ - (PP b x✝¹ * PP a x✝ + PP b x✝ * PP a x✝¹) / 2) * FF b a x✝¹ x✝ -/ ring]
 --> ⊢ … = ∑ a ∈ range nb, ∑ b ∈ range nb, SS a b * ∑ a_1 ∈ range nb, ∑ b_1 ∈ range nb, SS a_1 b_1 * Tm a b a_1 b_1
 have e (i j) : JJ i j j i=JJ i j i j := by
  unfold JJ;congr 1;ext a b;unfold ct;rw [sum_comm];congr! 2 with c _ d _;dsimp only;rw [F,SSs d c];/-> a b c : ℕ;  a✝¹ : c ∈ range nb;  d : ℕ;  a✝ : d ∈ range nb  ⊢ CO j d * CO i c * (SS a b * SS c d * FF a b c d) = CO i c * CO j d * (SS a b * SS c d * FF a b c d) -/ ring
 have e (i j) : 2*JJ i i j j-JJ i j j i=2*JJ i i j j-(JJ i j j i+JJ i j i j)/2 := by rw [e i j];/-> ⊢ 2 * JJ i i j j - JJ i j i j = 2 * JJ i i j j - (JJ i j i j + JJ i j i j) / 2 -/ ring
 simp only [e]
 --> ⊢ ∑ x ∈ range 74, ∑ x_1 ∈ range 74, (2 * JJ x x x_1 x_1 - (JJ x x_1 x_1 x + JJ x x_1 x x_1) / 2) = …
 have T (a b c d) : Tm a b c d=∑ i ∈ range 74, ∑ j ∈ range 74, (2*(CO i a*CO i b*(CO j c*CO j d))-(CO i a*CO i c*(CO j b*CO j d)+CO i a*CO i d*(CO j b*CO j c))/2)*FF a b c d := by
  simp only [Tm,PP,←sum_mul,←mul_sum,sum_sub_distrib,←sum_div,sum_add_distrib];ring
 simp only [T,JJ,ct,mul_sum,←sum_add_distrib,sum_div,←sum_sub_distrib,sum_comm (s:=range 74) (t:=range nb)]
 congr! 6;/-> x✝⁵ : ℕ;  a✝⁵ : x✝⁵ ∈ range nb;  x✝⁴ : ℕ;  a✝⁴ : x✝⁴ ∈ range nb;  x✝³ : ℕ;  a✝³ : x✝³ ∈ range nb;  x✝² : ℕ;  a✝² : x✝² ∈ range nb;  x✝¹ : ℕ;  a✝¹ : x✝¹ ∈ range 74;  x✝ : ℕ;  a✝ : x✝ ∈ range 74  ⊢ (long) -/ ring
section
variable (hb : ∀ a<nb, 0<bs a)
include hb
lemma psp {a b} (p : a<nb) (q : b<nb) : 0<ps a b := by have := hb a p;have := hb b q;unfold ps;/-> this✝ : 0 < bs a;  this : 0 < bs b  ⊢ 0 < bs a * bs b / (bs a + bs b) -/ positivity
lemma prm {a b} (p : a<nb) (q : b<nb) (x) : pr a x*pr b x=SS a b*G (ps a b) (Px a b) x := by
 rw [pr,pr,Gm (hb a p) (hb b q)];congr 1
 --> ⊢ G (bs a + bs b) (Bx b) (Bx a) = SS a b
 · rw [G,nsq,SS,bd,sum_range];/-> ⊢ Ga (bs a + bs b) (∑ k, (Bx a - Bx b).ofLp k ^ 2) = Ga (bs a + bs b) (∑ i, (bx a ↑i - bx b ↑i) ^ 2) -/ rfl
 --> ⊢ G (bs a * bs b / (bs a + bs b)) ((bs a + bs b)⁻¹ • (bs b • Bx a + bs a • Bx b)) x = G (ps a b) (Px a b) x
 · congr 1;ext k;simp [Px,px,Bx];/-> k : Fin 3  ⊢ (bs a + bs b)⁻¹ * (bs b * bx a ↑k) + (bs a + bs b)⁻¹ * (bs a * bx b ↑k) = (bs b * bx a ↑k + bs a * bx b ↑k) / (bs a + bs b) -/ ring
lemma oS (i j) : HI volume (fun x => 1*(orb i x*orb j x)) (ct SS i j) :=
 cti pr _ _ (fun a p b q => ((Gi (psp hb p q) (Px a b)).mul (SS a b)).to (fun x => by rw [prm hb p q,one_mul]) (mul_one _)) i j
lemma oV (i j) : HI volume (fun x => Vn x*(orb i x*orb j x)) (ct TV i j) :=
 cti pr _ _ (fun a p b q => ((HI.sum (range 36) fun A _ => (GC (psp hb p q) (Px a b) (Rn A)).mul (ZZ A)).mul (SS a b)).to (fun x => by rw [prm hb p q,Vn,sum_mul,mul_sum];congr! 1;ring) rfl) i j
lemma oK (k : Fin 3) (i j) : HI volume (fun x => 1*(pd (orb i) k x*pd (orb j) k x)) (ct (TK k) i j) := by
 simp only [orbd]
 --> ⊢ HI volume (fun x => 1 * ((∑ x_1 ∈ range nb, CO i x_1 * (-2 / bs x_1 * (x.ofLp k - bx x_1 ↑k) * pr x_1 x)) * ∑ x_1 ∈ range nb, CO j x_1 * (-2 / bs x_1 * (x.ofLp k - bx x_1 ↑k) * pr x_1 x))) (ct (TK ↑k) i j)
 refine cti _ _ _ (fun a p b q => ?_) i j
 --> a : ℕ;  p : a < nb;  b : ℕ;  q : b < nb
 --> ⊢ HI volume (fun x => 1 * (-2 / bs a * (x.ofLp k - bx a ↑k) * pr a x * (-2 / bs b * (x.ofLp k - bx b ↑k) * pr b x))) (TK (↑k) a b)
 refine ((Gq (psp hb p q) (Px a b) k (bx a k) (bx b k)).mul (4/(bs a*bs b)*SS a b)).to (fun x => ?_) rfl
 --> x : Space
 --> ⊢ 4 / (bs a * bs b) * SS a b * (G (ps a b) (Px a b) x * ((x.ofLp k - bx a ↑k) * (x.ofLp k - bx b ↑k))) = …
 linear_combination -4/(bs a*bs b)*(x k-bx a k)*(x k-bx b k)*prm hb p q x
lemma oJ (i j k l) : HI (volume.prod volume) (fun p : Space×Space => orb i p.1*orb j p.1*(orb k p.2*orb l p.2)/‖p.1-p.2‖) (JJ i j k l) := by
 have e (i j x) : orb i x*orb j x=ct (fun a b => SS a b*G (ps a b) (Px a b) x) i j := by
  simp only [orb,ct,sum_mul_sum];congr! 2 with a p b q;rw [←prm hb (mem_range.1 p) (mem_range.1 q)];/-> a : ℕ;  p : a ∈ range nb;  b : ℕ;  q : b ∈ range nb  ⊢ CO i a * pr a x * (CO j b * pr b x) = CO i a * CO j b * (pr a x * pr b x) -/ ring
 refine (HI.sum _ fun a p => HI.sum _ fun b q => (HI.sum _ fun c r => HI.sum _ fun d s => ((GGC (psp hb (mem_range.1 p) (mem_range.1 q)) (psp hb (mem_range.1 r) (mem_range.1 s)) (Px a b) (Px c d)).mul (SS a b*SS c d)).mul (CO k c*CO l d)).mul (CO i a*CO j b)).to (fun x => ?_) rfl
 --> x : Space × Space
 --> ⊢ ∑ i_1 ∈ range nb, ∑ i_2 ∈ range nb, CO i i_1 * CO j i_2 * ∑ i ∈ range nb, ∑ i_3 ∈ range nb, CO k i * CO l i_3 * (SS i_1 i_2 * SS i i_3 * (G (ps i_1 i_2) (Px i_1 i_2) x.1 * G (ps i i_3) (Px i i_3) x.2 / ‖x.1 - x.2‖)) = orb i x.1 * orb j x.1 * (orb k x.2 * orb l x.2) / ‖x.1 - x.2‖
 rw [e,e,ct];simp only [sum_mul,sum_div];simp only [ct,mul_sum,sum_div];congr! 4;/-> a✝³ : x✝³ ∈ range nb;  a✝² : x✝² ∈ range nb;  a✝¹ : x✝¹ ∈ range nb;  a✝ : x✝ ∈ range nb  ⊢ CO i x✝³ * CO j x✝² * (CO k x✝¹ * CO l x✝ * (SS x✝³ x✝² * SS x✝¹ x✝ * (G (ps x✝³ x✝²) (Px x✝³ x✝²) x.1 * G (ps x✝¹ x✝) (Px x✝¹ x✝) x.2 / ‖x.1 - x.2‖))) = CO i x✝³ * CO j x✝² * (SS x✝³ x✝² * G (ps x✝³ x✝²) (Px x✝³ x✝²) x.1) * (CO k x✝¹ * CO l x✝ * (SS x✝¹ x✝ * G (ps x✝¹ x✝) (Px x✝¹ x✝) x.2)) / ‖x.1 - x.2‖ -/ ring
lemma E1e : E1=(∑ k : Fin 3, ∑ i ∈ range 74, ct (TK k) i i)/2-∑ i ∈ range 74, ct TV i i := by
 simp only [ctr,Fin.sum_univ_three]
 --> ⊢ E1 = (∑ a ∈ range nb, ∑ b ∈ range nb, PP a b * TK (↑0) a b + ∑ a ∈ range nb, ∑ b ∈ range nb, PP a b * TK (↑1) a b + ∑ a ∈ range nb, ∑ b ∈ range nb, PP a b * TK (↑2) a b) / 2 - ∑ a ∈ range nb, ∑ b ∈ range nb, PP a b * TV a b
 simp only [E1,←sum_add_distrib,sum_div,←sum_sub_distrib]
 --> ⊢ ∑ a ∈ range nb, ∑ b ∈ range nb, PP a b * (SS a b * (3 / (bs a + bs b) - 2 * bd a b / (bs a + bs b) ^ 2 - ∑ A ∈ range 36, ↑(ZZ A) * Ph (ps a b) (∑ k ∈ range 3, (px a b k - RR A k) ^ 2))) = ∑ x ∈ range nb, ∑ x_1 ∈ range nb, ((PP x x_1 * TK (↑0) x x_1 + PP x x_1 * TK (↑1) x x_1 + PP x x_1 * TK (↑2) x x_1) / 2 - PP x x_1 * TV x x_1)
 congr! 2 with a p b q
 --> a : ℕ;  p : a ∈ range nb;  b : ℕ;  q : b ∈ range nb
 --> ⊢ … = (PP a b * TK (↑0) a b + PP a b * TK (↑1) a b + PP a b * TK (↑2) a b) / 2 - PP a b * TV a b
 have := hb a (mem_range.1 p);have := hb b (mem_range.1 q)
 --> this✝ : 0 < bs a;  this : 0 < bs b
 have e (A) : ∑ k ∈ range 3, (px a b k-RR A k)^2=‖Px a b-Rn A‖^2 := by rw [nsq,sum_range];/-> ⊢ ∑ i, (px a b ↑i - RR A ↑i) ^ 2 = ∑ k, (Px a b - Rn A).ofLp k ^ 2 -/ rfl
 simp only [e,TV]
 --> ⊢ PP a b * (SS a b * (… - ∑ x ∈ range 36, ↑(ZZ x) * Ph (ps a b) (‖Px a b - Rn x‖ ^ 2))) = … - PP a b * (SS a b * ∑ x ∈ range 36, ↑(ZZ x) * Ph (ps a b) (‖Px a b - Rn x‖ ^ 2))
 generalize (∑ A ∈ range 36, _ : ℝ)=v
 --> v : ℝ  ⊢ PP a b * (SS a b * (… - v)) = … - PP a b * (SS a b * v)
 simp [TK,bd,sum_range_succ,ps,px];field_simp;ring
lemma E2e : ∑ i ∈ range 74, ∑ j ∈ range 74, (2*JJ i i j j-JJ i j j i) ≤ E2 := by
 have e (a b c d) : ∑ k ∈ range 3, (px a b k-px c d k)^2=‖Px a b-Px c d‖^2 := by rw [nsq,sum_range];/-> ⊢ ∑ i, (px a b ↑i - px c d ↑i) ^ 2 = ∑ k, (Px a b - Px c d).ofLp k ^ 2 -/ rfl
 rw [JJs,E2,←tri blk]
 swap
 --> ⊢ ∀ (a b : ℕ), blk a b = blk b a
 · intro a c;unfold blk;rw [sum_comm];refine sum_congr rfl fun d _ => sum_congr rfl fun b _ => ?_
   --> a c d : ℕ;  x✝¹ : d ∈ range (c + 1);  b : ℕ;  x✝ : b ∈ range (a + 1)
   --> ⊢ (if 64 < lev a b + lev c d then uu a b * uu c d else SW a b * SW c d * term a b c d) = if 64 < lev c d + lev a b then uu c d * uu a b else SW c d * SW a b * term c d a b
   simp only [term,e]
   --> ⊢ (if 64 < lev a b + lev c d then uu a b * uu c d else SW a b * SW c d * ((2 * PP a b * PP c d - (PP a c * PP b d + PP a d * PP b c) / 2) * Pf (ps a b + ps c d) (‖Px a b - Px c d‖ ^ 2))) = if 64 < lev c d + lev a b then uu c d * uu a b else SW c d * SW a b * ((2 * PP c d * PP a b - (PP c a * PP d b + PP c b * PP d a) / 2) * Pf (ps c d + ps a b) (‖Px c d - Px a b‖ ^ 2))
   rw [add_comm (lev a b),add_comm (ps a b),norm_sub_rev,PPs c a,PPs d b,PPs c b,PPs d a];/-> ⊢ (if 64 < lev c d + lev a b then uu a b * uu c d else SW a b * SW c d * (… * …)) = if 64 < lev c d + lev a b then uu c d * uu a b else SW c d * SW a b * ((2 * PP c d * PP a b - (PP a c * PP b d + PP b c * PP a d) / 2) * Pf (ps c d + ps a b) (‖Px c d - Px a b‖ ^ 2)) -/ split_ifs <;> ring
 --> ⊢ ∑ a ∈ range nb, ∑ b ∈ range (a + 1), SW a b * ∑ c ∈ range nb, ∑ d ∈ range (c + 1), SW c d * Tm a b c d ≤ ∑ a ∈ range nb, ∑ b ∈ range nb, blk a b
 refine sum_le_sum fun a p => ?_
 --> a : ℕ;  p : a ∈ range nb  ⊢ … ≤ ∑ b ∈ range nb, blk a b
 simp only [mul_sum,blk];rw [sum_comm]
 --> ⊢ ∑ y ∈ range nb, ∑ x ∈ range (a + 1), ∑ i ∈ range (y + 1), SW a x * (SW y i * Tm a x y i) ≤ ∑ b ∈ range nb, ∑ b_1 ∈ range (a + 1), ∑ d ∈ range (b + 1), if 64 < lev a b_1 + lev b d then uu a b_1 * uu b d else SW a b_1 * SW b d * term a b_1 b d
 refine sum_le_sum fun c r => sum_le_sum fun b q => sum_le_sum fun d s => ?_
 --> c : ℕ;  r : c ∈ range nb;  b : ℕ;  q : b ∈ range (a + 1);  d : ℕ;  s : d ∈ range (c + 1)
 --> ⊢ SW a b * (SW c d * Tm a b c d) ≤ if 64 < lev a b + lev c d then uu a b * uu c d else SW a b * SW c d * term a b c d
 rw [mem_range] at p q r s
 --> p : a < nb;  r : c < nb;  q : b < a + 1;  s : d < c + 1
 have u := psp hb p (show b<nb by omega)
 --> u : 0 < ps a b
 have v := psp hb r (show d<nb by omega)
 --> v : 0 < ps c d
 split_ifs
 swap
 --> h✝ : ¬64 < lev a b + lev c d  ⊢ SW a b * (SW c d * Tm a b c d) ≤ SW a b * SW c d * term a b c d
 · rw [term,Pfe (add_pos u v),e,Tm,FF];apply le_of_eq;/-> ⊢ SW a b * (SW c d * ((2 * PP a b * PP c d - (PP a c * PP b d + PP a d * PP b c) / 2) * Ph (ps a b + ps c d) (‖Px a b - Px c d‖ ^ 2))) = SW a b * SW c d * ((2 * PP a b * PP c d - (PP a c * PP b d + PP a d * PP b c) / 2) * Ph (ps a b + ps c d) (‖Px a b - Px c d‖ ^ 2)) -/ ring
 --> h✝ : 64 < lev a b + lev c d  ⊢ SW a b * (SW c d * Tm a b c d) ≤ uu a b * uu c d
 have P (a b) : |PP a b| ≤ √(PP a a)*√(PP b b) := by
  rw [←Real.sqrt_mul (show 0 ≤ PP a a from sum_nonneg fun _ _ => mul_self_nonneg _)]
  --> ⊢ |PP a b| ≤ √(PP a a * PP b b)
  apply Real.abs_le_sqrt;simp only [PP,←sq];/-> ⊢ (∑ i ∈ range 74, CO i a * CO i b) ^ 2 ≤ (∑ x ∈ range 74, CO x a ^ 2) * ∑ x ∈ range 74, CO x b ^ 2 -/ exact sum_mul_sq_le_sq_mul_sq ..
 have Q (a b c d) := abs_le.1 ((abs_mul _ _).trans_le (mul_le_mul (P a b) (P c d) (abs_nonneg _) (by positivity)))
 --> Q : ∀ (a b c d : ℕ), -(√(PP a a) * √(PP b b) * (√(PP c c) * √(PP d d))) ≤ PP a b * PP c d ∧ PP a b * PP c d ≤ √(PP a a) * √(PP b b) * (√(PP c c) * √(PP d d))
 have F : |FF a b c d| ≤ √(Ph (ps a b) 0)*√(Ph (ps c d) 0) := by
  rw [←Real.sqrt_mul (Ph0 ..)];apply Real.abs_le_sqrt;rw [sq]
  --> ⊢ FF a b c d * FF a b c d ≤ Ph (ps a b) 0 * Ph (ps c d) 0
  exact mul_le_mul (Phb u (by linarith) (sq_nonneg _)) (Phb v (by linarith) (sq_nonneg _)) (Ph0 ..) (Ph0 ..)
 have T : |Tm a b c d| ≤ √3*√3*(√(PP a a)*√(PP b b)*√(PP c c)*√(PP d d))*(√(Ph (ps a b) 0)*√(Ph (ps c d) 0)) := by
  rw [Tm,abs_mul,Real.mul_self_sqrt (by norm_num)];refine mul_le_mul (abs_le.2 ?_) F (abs_nonneg _) (by positivity)
  --> ⊢ -(3 * …) ≤ 2 * PP a b * PP c d - (PP a c * PP b d + PP a d * PP b c) / 2 ∧ 2 * PP a b * PP c d - (PP a c * PP b d + PP a d * PP b c) / 2 ≤ 3 * (√(PP a a) * √(PP b b) * √(PP c c) * √(PP d d))
  obtain ⟨_,_⟩ := Q a b c d;obtain ⟨_,_⟩ := Q a c b d;obtain ⟨_,_⟩ := Q a d b c
  --> left✝² : -(√(PP a a) * √(PP b b) * (√(PP c c) * √(PP d d))) ≤ PP a b * PP c d
  --> right✝² : PP a b * PP c d ≤ √(PP a a) * √(PP b b) * (√(PP c c) * √(PP d d))
  --> left✝¹ : -(√(PP a a) * √(PP c c) * (√(PP b b) * √(PP d d))) ≤ PP a c * PP b d
  --> right✝¹ : PP a c * PP b d ≤ √(PP a a) * √(PP c c) * (√(PP b b) * √(PP d d))
  --> left✝ : -(√(PP a a) * √(PP d d) * (√(PP b b) * √(PP c c))) ≤ PP a d * PP b c
  --> right✝ : PP a d * PP b c ≤ √(PP a a) * √(PP d d) * (√(PP b b) * √(PP c c))
  constructor <;> linarith
 refine (le_abs_self _).trans ?_
 --> ⊢ |SW a b * (SW c d * Tm a b c d)| ≤ uu a b * uu c d
 rw [abs_mul,abs_mul];grw [T];unfold uu;apply le_of_eq;/-> ⊢ |SW a b| * (|SW c d| * (√3 * √3 * (√(PP a a) * √(PP b b) * √(PP c c) * √(PP d d)) * (√(Ph (ps a b) 0) * √(Ph (ps c d) 0)))) = √3 * √(PP a a) * √(PP b b) * |SW a b| * √(Ph (ps a b) 0) * (√3 * √(PP c c) * √(PP d d) * |SW c d| * √(Ph (ps c d) 0)) -/ ring
lemma trial (hn : ∀ i<74, 0<nr i) : ∃ (ψ : Cf 148 → ℝ) (N V : ℝ) (K : Fin 148 → Fin 3 → ℝ), ContDiff ℝ (⊤:ℕ∞) ψ ∧ Pauli 74 ψ ∧ 0<N ∧ HI volume (fun x => ψ x^2) N ∧ HI volume (fun x => Vt x*ψ x^2) V ∧ (∀ i k, HI volume (fun x => PD ψ i k x^2) (K i k)) ∧ (∑ i, ∑ k, K i k)/2+V ≤ (2*E1+E2+EN)*N := by
 let sp (i : Fin 148) := i.val<74
 let φ (i : Fin 148) := orb (i.val%74)
 have o : ON sp φ := fun a b h => (oS hb (a.val%74) (b.val%74)).to (fun x => one_mul _) (by
  --> a b : Fin 148;  h : sp a ↔ sp b  ⊢ ct SS (↑a % 74) (↑b % 74) = if a = b then 1 else 0
  rw [orth hn _ _ (by omega) (by omega)];refine if_congr ?_ rfl rfl;simp only [sp] at h;/-> h : ↑a < 74 ↔ ↑b < 74  ⊢ ↑a % 74 = ↑b % 74 ↔ a = b -/ omega)
 obtain ⟨N,hN⟩ : ∃ N : ℝ, (Fintype.card (SG sp):ℝ)=N := ⟨_,rfl⟩
 have N0 : 0<N := hN ▸ Nat.cast_pos.2 Fintype.card_pos
 have cs (c : ℝ) : ∑ σ : SG sp, c=N*c := by rw [sum_const,card_univ,nsmul_eq_mul,hN]
 have sp2 (f : ℕ → ℝ) : ∑ i : Fin 148, f i=∑ i ∈ range 74, (f i+f (74+i)) := by rw [←sum_range,sum_add_distrib];/-> ⊢ ∑ i ∈ range 148, f i = ∑ x ∈ range 74, f x + ∑ x ∈ range 74, f (74 + x) -/ exact sum_range_add f 74 74
 have s1 (f : ℕ → ℝ) : ∑ i, ∑ σ : SG sp, f ((σ.1 i).val%74)=N*(2*∑ i ∈ range 74, f i) := by
  rw [sum_comm,←cs];refine sum_congr rfl fun σ _ => ?_
  --> σ : ↥(SG sp);  x✝ : σ ∈ univ  ⊢ ∑ x, f (↑(↑σ x) % 74) = 2 * ∑ i ∈ range 74, f i
  rw [Equiv.sum_comp σ.1 fun i => f (i.val%74),sp2 fun i => f (i%74),mul_sum]
  --> ⊢ ∑ i ∈ range 74, (f (i % 74) + f ((74 + i) % 74)) = ∑ i ∈ range 74, 2 * f i
  exact sum_congr rfl fun i h => by simp [Nat.mod_eq_of_lt (mem_range.1 h),two_mul]
 have h0 : HI volume (fun x => Sl sp φ x^2) N := (Sl1 o φ (fun _ => 1) _ (fun a b => oS hb _ _) 0).to (fun x => by rw [Sme,one_mul]) (by
  --> ⊢ ∑ σ, ct SS (↑(↑σ 0) % 74) (↑(↑σ 0) % 74) = N
  rw [←mul_one N,←cs];/-> ⊢ ∑ σ, ct SS (↑(↑σ 0) % 74) (↑(↑σ 0) % 74) = ∑ σ, 1 -/ exact sum_congr rfl fun σ _ => by rw [orth hn _ _ (by omega) (by omega),if_pos rfl])
 have h1 := HI.sum univ fun i _ => Sl1 o φ Vn _ (fun a b => oV hb _ _) i
 --> h1 : HI volume (fun x => ∑ i, Vn (x i) * Sm sp φ φ i x ^ 2) (∑ i, ∑ σ, ct TV (↑(↑σ i) % 74) (↑(↑σ i) % 74))
 rw [s1 fun i => ct TV i i] at h1
 --> h1 : HI volume (fun x => ∑ i, Vn (x i) * Sm sp φ φ i x ^ 2) (N * (2 * ∑ i ∈ range 74, ct TV i i))
 have h2 := (HI.sum univ fun i _ => HI.sum univ fun j _ => Sl2 (n:=146) o _ (fun a b c d => oJ hb _ _ _ _) i j).to (b:=N*(2*∑ i ∈ range 74, ∑ j ∈ range 74, (2*JJ i i j j-JJ i j j i))) (fun _ => rfl) (by
  --> ⊢ ∑ i, ∑ i_1, ∑ σ, (JJ (↑(↑σ i) % 74) (↑(↑σ i) % 74) (↑(↑σ i_1) % 74) (↑(↑σ i_1) % 74) - if sp (↑σ i) ↔ sp (↑σ i_1) then JJ (↑(↑σ i) % 74) (↑(↑σ i_1) % 74) (↑(↑σ i_1) % 74) (↑(↑σ i) % 74) else 0) = N * (2 * ∑ i ∈ range 74, ∑ j ∈ range 74, (2 * JJ i i j j - JJ i j j i))
  rw [sum_congr rfl fun _ _ => sum_comm,sum_comm,←cs];refine sum_congr rfl fun σ _ => ?_
  --> σ : ↥(SG sp);  x✝ : σ ∈ univ
  --> ⊢ ∑ x, ∑ x_1, (JJ (↑(↑σ x) % 74) (↑(↑σ x) % 74) (↑(↑σ x_1) % 74) (↑(↑σ x_1) % 74) - if sp (↑σ x) ↔ sp (↑σ x_1) then JJ (↑(↑σ x) % 74) (↑(↑σ x_1) % 74) (↑(↑σ x_1) % 74) (↑(↑σ x) % 74) else 0) = 2 * …
  let f (i j : ℕ) := JJ (i%74) (i%74) (j%74) (j%74)-if (i<74 ↔ j<74) then JJ (i%74) (j%74) (j%74) (i%74) else 0
  trans ∑ i : Fin 148, ∑ j : Fin 148, f i j
  --> ⊢ … = ∑ i, ∑ j, f ↑i ↑j
  · exact Fintype.sum_equiv σ.1 _ _ fun i => Fintype.sum_equiv σ.1 _ _ fun j => rfl
  --> ⊢ ∑ i, ∑ j, f ↑i ↑j = 2 * ∑ i ∈ range 74, ∑ j ∈ range 74, (2 * JJ i i j j - JJ i j j i)
  rw [sp2 fun i => ∑ j : Fin 148, f i j,mul_sum];refine sum_congr rfl fun i p => ?_
  --> i : ℕ;  p : i ∈ range 74
  --> ⊢ ∑ j, f i ↑j + ∑ j, f (74 + i) ↑j = 2 * ∑ j ∈ range 74, (2 * JJ i i j j - JJ i j j i)
  rw [sp2,sp2,←sum_add_distrib,mul_sum];refine sum_congr rfl fun j q => ?_
  --> j : ℕ;  q : j ∈ range 74
  --> ⊢ f i j + f i (74 + j) + (f (74 + i) j + f (74 + i) (74 + j)) = 2 * (2 * JJ i i j j - JJ i j j i)
  rw [mem_range] at p q
  --> p : i < 74;  q : j < 74
  simp [f,p,q,Nat.mod_eq_of_lt p,Nat.mod_eq_of_lt q];/-> ⊢ JJ i i j j - JJ i j j i + JJ i i j j + (JJ i i j j + (JJ i i j j - JJ i j j i)) = 2 * (2 * JJ i i j j - JJ i j j i) -/ ring)
 --> h2 : HI volume (fun x => ∑ i, ∑ i_1, Sl sp φ x ^ 2 / ‖x i - x i_1‖) (N * (2 * ∑ i ∈ range 74, ∑ j ∈ range 74, (2 * JJ i i j j - JJ i j j i)))
 refine ⟨Sl sp φ,N,_,fun i k => ∑ σ : SG sp, ct (TK k) ((σ.1 i).val%74) ((σ.1 i).val%74),?_,fun i j a b x => Sla φ a b x,N0,h0,(((h2.mul (1/2)).sub h1).add (h0.mul EN)).to (fun x => ?_) rfl,fun i k => ?_,?_⟩
 --> ⊢ ContDiff ℝ (↑⊤) (Sl sp φ)
 · exact ContDiff.sum fun σ _ => contDiff_const.mul (contDiff_prod fun k _ => (orbs _).comp (contDiff_apply ℝ Space k))
 --> x : Cf (146 + 2)
 --> ⊢ 1 / 2 * ∑ i, ∑ i_1, Sl sp φ x ^ 2 / ‖x i - x i_1‖ - ∑ i, Vn (x i) * Sm sp φ φ i x ^ 2 + EN * Sl sp φ x ^ 2 = Vt x * Sl sp φ x ^ 2
 · simp only [Sme,Vt,div_eq_mul_inv,←mul_sum,←sum_mul];/-> ⊢ 1 * 2⁻¹ * (Sl sp φ x ^ 2 * ∑ i, ∑ i_1, ‖x i - x i_1‖⁻¹) - (∑ i, Vn (x i)) * Sl sp φ x ^ 2 + EN * Sl sp φ x ^ 2 = ((1 * ∑ i, ∑ i_1, ‖x i - x i_1‖⁻¹) * 2⁻¹ - ∑ i, Vn (x i) + EN) * Sl sp φ x ^ 2 -/ ring
 --> i : Fin 148;  k : Fin 3
 --> ⊢ HI volume (fun x => PD (Sl sp φ) i k x ^ 2) ((fun i k => ∑ σ, ct (TK ↑k) (↑(↑σ i) % 74) (↑(↑σ i) % 74)) i k)
 · exact (Sl1 o (fun a => pd (φ a) k) (fun _ => 1) _ (fun a b => oK hb k _ _) i).to (fun x => by rw [one_mul,Sld fun a => (orbs _).differentiable (by simp)]) rfl
 --> ⊢ (∑ i, ∑ k, (fun i k => ∑ σ, ct (TK ↑k) (↑(↑σ i) % 74) (↑(↑σ i) % 74)) i k) / 2 + (1 / 2 * (N * (2 * ∑ i ∈ range 74, ∑ j ∈ range 74, (2 * JJ i i j j - JJ i j j i))) - N * (2 * ∑ i ∈ range 74, ct TV i i) + EN * N) ≤ (2 * E1 + E2 + EN) * N
 · rw [sum_comm,sum_congr rfl fun (k : Fin 3) _ => s1 fun i => ct (TK k) i i,←mul_sum,←mul_sum,E1e hb]
   --> ⊢ N * (2 * ∑ i, ∑ i_1 ∈ range 74, ct (TK ↑i) i_1 i_1) / 2 + … ≤ (2 * ((∑ k, ∑ i ∈ range 74, ct (TK ↑k) i i) / 2 - ∑ i ∈ range 74, ct TV i i) + E2 + EN) * N
   linarith [mul_le_mul_of_nonneg_left (E2e hb) N0.le]
end
abbrev Sp := Metric.sphere (0:Space) 1
abbrev ms : Measure Sp := (volume : Measure Space).toSphere
lemma spn (ω : Sp) {r : ℝ} (h : 0<r) : ‖r•ω.1‖=r := by simp [norm_smul,h.le]
lemma sp1 (ω : Sp) : ω.1 0^2+ω.1 1^2+ω.1 2^2=1 := by have := nsq ω.1;simpa [Fin.sum_univ_three] using this.symm
lemma HIe {α β} [MeasurableSpace α] [MeasurableSpace β] {μ : Measure α} {ν : Measure β} {T : α → β} (m : MeasurePreserving T μ ν) (e : MeasurableEmbedding T) {f a} (h : HI μ (fun x => f (T x)) a) : HI ν f a :=
 ⟨(m.integrable_comp_emb e).1 h.1,(m.integral_comp e f).symm.trans h.2⟩
lemma polar {F : Space → ℝ} {v} (h : HI (ms.prod mp) (fun p => p.2^2*F (p.2•p.1.1)) v) : HI volume F v := by
 have m := measurePreserving_subtype_coe (μa:=volume) (measurableSet_singleton (0:Space)).compl
 --> m : MeasurePreserving Subtype.val (Measure.comap Subtype.val volume) (volume.restrict {0}ᶜ)
 rw [restrict_compl_singleton] at m
 --> m : MeasurePreserving Subtype.val (Measure.comap Subtype.val volume) volume
 apply HIe m (.subtype_coe (measurableSet_singleton _).compl)
 --> ⊢ HI (Measure.comap Subtype.val volume) (fun x => F ↑x) v
 apply HIe (MeasurePreserving.symm (homeomorphUnitSphereProd Space).toMeasurableEquiv (volume : Measure Space).measurePreserving_homeomorphUnitSphereProd) (MeasurableEquiv.measurableEmbedding _)
 --> ⊢ HI (volume.toSphere.prod (Measure.volumeIoiPow (Module.finrank ℝ Space - 1))) (fun x => F ↑((homeomorphUnitSphereProd Space).toMeasurableEquiv.symm x)) v
 haveI : SigmaFinite (Measure.comap (Subtype.val : Set.Ioi (0:ℝ) → ℝ) volume) := SigmaFinite.of_map _ measurable_subtype_coe.aemeasurable (by rw [(measurePreserving_subtype_coe measurableSet_Ioi).map_eq];/-> ⊢ SigmaFinite (volume.restrict (Set.Ioi 0)) -/ infer_instance)
 have := h.comp ((MeasurePreserving.id ms).prod (measurePreserving_subtype_coe measurableSet_Ioi))
 --> this : HI (ms.prod (Measure.comap Subtype.val volume)) (fun x => (Prod.map id Subtype.val x).2 ^ 2 * F ((Prod.map id Subtype.val x).2 • ↑(Prod.map id Subtype.val x).1)) v
 rw [Measure.volumeIoiPow,prod_withDensity_right (by fun_prop),HI,integrable_withDensity_iff_integrable_smul' (by fun_prop) (by simp),integral_withDensity_eq_integral_toReal_smul (by fun_prop) (by simp)]
 --> ⊢ Integrable (fun x => (ENNReal.ofReal (↑x.2 ^ (Module.finrank ℝ Space - 1))).toReal • …) (volume.toSphere.prod (Measure.comap Subtype.val volume)) ∧ ∫ (x : ↑(Metric.sphere 0 1) × ↑(Set.Ioi 0)), (ENNReal.ofReal (↑x.2 ^ (Module.finrank ℝ Space - 1))).toReal • F ↑((homeomorphUnitSphereProd Space).toMeasurableEquiv.symm x) ∂volume.toSphere.prod (Measure.comap Subtype.val volume) = v
 simpa [HI,sq_nonneg] using this
lemma ci {f : Sp → ℝ} (h : Continuous f) : Integrable f ms := h.integrable_of_hasCompactSupport (.of_compactSpace _)
lemma ci2 {K : Sp → ℝ → ℝ} (h : Continuous fun p : Sp×ℝ => K p.1 p.2) (a b : ℝ) : Integrable (fun p : Sp×ℝ => K p.1 p.2) (ms.prod (volume.restrict (Set.Ioc a b))) := by
 rw [←Measure.restrict_univ (μ:=ms),Measure.prod_restrict]
 --> ⊢ Integrable (fun p => K p.1 p.2) ((ms.prod volume).restrict (Set.univ ×ˢ Set.Ioc a b))
 exact (h.continuousOn.integrableOn_compact (isCompact_univ.prod isCompact_Icc)).mono_set (Set.prod_mono le_rfl Set.Ioc_subset_Icc_self)
lemma shell (F : Space → ℝ) (K : Sp → ℝ → ℝ) (h : Continuous fun p : Sp×ℝ => K p.1 p.2) {a b : ℝ} (ha : 0 ≤ a) (ab : a ≤ b) (e : ∀ ω r, 0<r → r ∈ Set.Ico a b → r^2*F (r•ω.1)=K ω r) : HI volume (fun x => if ‖x‖ ∈ Set.Ico a b then F x else 0) (∫ ω, (∫ r in a..b, K ω r) ∂ms) := by
 apply polar
 --> ⊢ HI (ms.prod mp) (fun p => p.2 ^ 2 * if ‖p.2 • ↑p.1‖ ∈ Set.Ico a b then F (p.2 • ↑p.1) else 0) …
 have M : MeasurableSet ((Set.univ : Set Sp) ×ˢ Set.Ico a b) := MeasurableSet.univ.prod measurableSet_Ico
 have R : (ms.prod mp).restrict (Set.univ ×ˢ Set.Ico a b)=ms.prod (volume.restrict (Set.Ioc a b)) := by
  rw [←Measure.prod_restrict,Measure.restrict_univ,Measure.restrict_congr_set Ico_ae_eq_Ioc,Measure.restrict_restrict_of_subset (show Set.Ioc a b ⊆ Set.Ioi 0 from fun x h => ha.trans_lt h.1)]
 apply HI.ae (f:=(Set.univ ×ˢ Set.Ico a b).indicator fun p : Sp×ℝ => K p.1 p.2)
 --> ⊢ HI (ms.prod mp) ((Set.univ ×ˢ Set.Ico a b).indicator fun p => K p.1 p.2) …
 · rw [HI,integrable_indicator_iff M,IntegrableOn,integral_indicator M,R,integral_prod _ (ci2 h a b)]
   --> ⊢ Integrable (fun p => K p.1 p.2) (ms.prod (volume.restrict (Set.Ioc a b))) ∧ ∫ (x : ↑Sp), ∫ (y : ℝ) in Set.Ioc a b, K (x, y).1 (x, y).2 ∂ms = ∫ (ω : ↑Sp), ∫ (r : ℝ) in a..b, K ω r ∂ms
   exact ⟨ci2 h a b,by simp only [intervalIntegral.integral_of_le ab]⟩
 --> ⊢ ∀ᵐ (x : ↑Sp × ℝ) ∂ms.prod mp, (Set.univ ×ˢ Set.Ico a b).indicator (fun p => K p.1 p.2) x = x.2 ^ 2 * if ‖x.2 • ↑x.1‖ ∈ Set.Ico a b then F (x.2 • ↑x.1) else 0
 filter_upwards [(Measure.quasiMeasurePreserving_snd (μ:=ms) (ν:=mp)).ae (ae_restrict_mem measurableSet_Ioi)] with p hp
 --> p : ↑Sp × ℝ;  hp : p.2 ∈ Set.Ioi 0
 --> ⊢ (Set.univ ×ˢ Set.Ico a b).indicator (fun p => K p.1 p.2) p = p.2 ^ 2 * if ‖p.2 • ↑p.1‖ ∈ Set.Ico a b then F (p.2 • ↑p.1) else 0
 rw [spn _ hp]
 --> ⊢ … = p.2 ^ 2 * if p.2 ∈ Set.Ico a b then F (p.2 • ↑p.1) else 0
 split_ifs with k
 --> k : p.2 ∈ Set.Ico a b
 --> ⊢ (Set.univ ×ˢ Set.Ico a b).indicator (fun p => K p.1 p.2) p = p.2 ^ 2 * F (p.2 • ↑p.1)
 · rw [e _ _ hp k,Set.indicator_of_mem (Set.mem_prod.2 ⟨Set.mem_univ _,k⟩)]
 --> k : p.2 ∉ Set.Ico a b  ⊢ (Set.univ ×ˢ Set.Ico a b).indicator (fun p => K p.1 p.2) p = p.2 ^ 2 * 0
 · rw [Set.indicator_of_notMem fun h => k h.2,mul_zero]
lemma rotI (T : Space ≃ₗᵢ[ℝ] Space) {f : Space → ℝ} (h : Continuous f) : ∫ ω, f (T ω.1) ∂ms=∫ ω, f ω.1 ∂ms := …  -- left out, as it's proved elsewhere
def Lf (f : Space → ℝ) (k : Fin 3) (x : Space) := x (k+1)*pd f (k+2) x-x (k+2)*pd f (k+1) x
lemma pdc {f : Space → ℝ} (h : ContDiff ℝ 1 f) (k) : Continuous (pd f k) := (h.continuous_fderiv (by simp)).clm_apply continuous_const
lemma Lf0 {f : Space → ℝ} (h : ContDiff ℝ 1 f) (k) : ∫ ω, Lf f k ω.1 ∂ms=0 := by
 let e (k : Fin 3) : Space := EuclideanSpace.single k 1
 let R (t : ℝ) (x : Space) : Space := x k•e k+((Real.cos t*x (k+1)-Real.sin t*x (k+2))•e (k+1)+(Real.sin t*x (k+1)+Real.cos t*x (k+2))•e (k+2))
 have I (t) (f : Space → ℝ) (h : Continuous f) : ∫ ω, f (R t ω.1) ∂ms=∫ ω, f ω.1 ∂ms := by
  refine rotI (LinearIsometry.toLinearIsometryEquiv ⟨⟨⟨R t,fun x y => ?_⟩,fun c x => ?_⟩,fun x => ?_⟩ rfl) h
  --> x y : Space  ⊢ R t (x + y) = R t x + R t y
  · simp only [R,PiLp.add_apply];module
  --> c : ℝ;  x : Space
  --> ⊢ { toFun := R t, map_add' := ⋯ }.toFun (c • x) = (RingHom.id ℝ) c • { toFun := R t, map_add' := ⋯ }.toFun x
  · simp only [R,PiLp.smul_apply,smul_eq_mul,RingHom.id_apply];/-> ⊢ (c * x.ofLp k) • e k + ((Real.cos t * (c * x.ofLp (k + 1)) - Real.sin t * (c * x.ofLp (k + 2))) • e (k + 1) + (Real.sin t * (c * x.ofLp (k + 1)) + Real.cos t * (c * x.ofLp (k + 2))) • e (k + 2)) = c • (x.ofLp k • e k + ((Real.cos t * x.ofLp (k + 1) - Real.sin t * x.ofLp (k + 2)) • e (k + 1) + (Real.sin t * x.ofLp (k + 1) + Real.cos t * x.ofLp (k + 2)) • e (k + 2))) -/ module
  --> x : Space  ⊢ ‖{ toFun := R t, map_add' := ⋯, map_smul' := ⋯ } x‖ = ‖x‖
  · change ‖R t x‖=_
    --> ⊢ ‖R t x‖ = ‖x‖
    rw [←sq_eq_sq₀ (norm_nonneg _) (norm_nonneg _),nsq,nsq]
    --> ⊢ ∑ k, (R t x).ofLp k ^ 2 = ∑ k, x.ofLp k ^ 2
    have := Real.sin_sq_add_cos_sq t
    --> this : Real.sin t ^ 2 + Real.cos t ^ 2 = 1
    fin_cases k <;> simp [R,e,Fin.sum_univ_three] <;> grind
 have c := pdc h
 --> c : ∀ (k : Fin 3), Continuous (pd f k)
 have cf := h.continuous
 --> cf : Continuous f
 have cL : Continuous (Lf f k) := by unfold Lf;/-> ⊢ Continuous fun x => x.ofLp (k + 1) * pd f (k + 2) x - x.ofLp (k + 2) * pd f (k + 1) x -/ fun_prop
 have D (x t) : HasDerivAt (fun t => f (R t x)) (Lf f k (R t x)) t := by
  have s := Real.hasDerivAt_sin t
  --> s : HasDerivAt Real.sin (Real.cos t) t
  have c := Real.hasDerivAt_cos t
  --> c : HasDerivAt Real.cos (-Real.sin t) t
  have : HasDerivAt (fun t => R t x) (R t x (k+1)•e (k+2)-R t x (k+2)•e (k+1)) t := by
   refine (((((c.mul_const (x (k+1))).sub (s.mul_const (x (k+2)))).smul_const (e (k+1))).add (((s.mul_const (x (k+1))).add (c.mul_const (x (k+2)))).smul_const (e (k+2)))).const_add (x k•e k)).congr_deriv ?_
   --> ⊢ (-Real.sin t * x.ofLp (k + 1) - Real.cos t * x.ofLp (k + 2)) • e (k + 1) + (Real.cos t * x.ofLp (k + 1) + -Real.sin t * x.ofLp (k + 2)) • e (k + 2) = (R t x).ofLp (k + 1) • e (k + 2) - (R t x).ofLp (k + 2) • e (k + 1)
   fin_cases k <;> simp [R,e] <;> module
  exact ((h.differentiable (by simp) _).hasFDerivAt.comp_hasDerivAt t this).congr_deriv (by rw [map_sub,map_smul,map_smul];/-> ⊢ (R t x).ofLp (k + 1) • (fderiv ℝ f (R t x)) (e (k + 2)) - (R t x).ofLp (k + 2) • (fderiv ℝ f (R t x)) (e (k + 1)) = Lf f k (R t x) -/ rfl)
 have F (x) : ∫ t in Set.Ioc 0 1, Lf f k (R t x)=f (R 1 x)-f (R 0 x) := by
  rw [←intervalIntegral.integral_of_le zero_le_one]
  --> ⊢ ∫ (x_1 : ℝ) in 0..1, Lf f k (R x_1 x) = f (R 1 x) - f (R 0 x)
  exact intervalIntegral.integral_eq_sub_of_hasDerivAt (fun t _ => D x t) (Continuous.intervalIntegrable (by fun_prop) _ _)
 have := integral_integral_swap (f:=fun (ω : Sp) t => Lf f k (R t ω.1)) (ci2 (K:=fun ω t => Lf f k (R t ω.1)) (by fun_prop) 0 1)
 --> this : ∫ (x : ↑Sp), ∫ (y : ℝ) in Set.Ioc 0 1, Lf f k (R y ↑x) ∂volume ∂ms = ∫ (y : ℝ) in Set.Ioc 0 1, ∫ (x : ↑Sp), Lf f k (R y ↑x) ∂ms ∂volume
 simp only [F,I _ _ cL] at this
 --> this : ∫ (x : ↑Sp), f (R 1 ↑x) - f (R 0 ↑x) ∂ms = ∫ (y : ℝ) in Set.Ioc 0 1, ∫ (ω : ↑Sp), Lf f k ↑ω ∂ms ∂volume
 rw [integral_sub (ci (by fun_prop)) (ci (by fun_prop)),I _ _ cf,I _ _ cf] at this
 --> this : ∫ (ω : ↑Sp), f ↑ω ∂ms - ∫ (ω : ↑Sp), f ↑ω ∂ms = ∫ (y : ℝ) in Set.Ioc 0 1, ∫ (ω : ↑Sp), Lf f k ↑ω ∂ms ∂volume
 simpa using this.symm
abbrev CS := C(Sp,ℝ)
abbrev Po := MvPolynomial (Fin 3) ℝ
def II : CS →ₗ[ℝ] ℝ := ⟨⟨fun f => ∫ ω, f ω ∂ms,fun f g => integral_add (ci f.2) (ci g.2)⟩,fun c f => integral_const_mul c f⟩
lemma IIh (f : CS) : HI ms f (II f) := hi (ci f.2)
lemma II0 (f : CS) : 0 ≤ II (f*f) := (IIh _).nn fun _ => mul_self_nonneg _
section
open MvPolynomial
def ev : Po →ₐ[ℝ] CS := aeval fun k => ⟨fun ω => ω.1 k,by fun_prop⟩
@[simp] lemma evX (k ω) : ev (X k) ω=ω.1 k := by simp [ev]
lemma eva (p ω) : ev p ω=eval (fun k => ω.1 k) p := by
 induction p using MvPolynomial.induction_on <;> simp_all
def LL (k : Fin 3) : Derivation ℝ Po Po := (X (k+1):Po)•pderiv (k+2)-(X (k+2):Po)•pderiv (k+1)
lemma LLa (k p) : LL k p=X (k+1)*pderiv (k+2) p-X (k+2)*pderiv (k+1) p := rfl
def Wk (f : CS) (g : Fin 3 → CS) := ∀ k p, II (g k*ev p)= -II (f*ev (LL k p))
def pf (p : Po) (x : Space) : ℝ := eval (fun k => x k) p
lemma pdm {f g : Space → ℝ} (a : ContDiff ℝ 1 f) (b : ContDiff ℝ 1 g) (k x) : pd (fun x => f x*g x) k x=f x*pd g k x+g x*pd f k x := by
 unfold pd;rw [fderiv_fun_mul (a.differentiable (by simp) x) (b.differentiable (by simp) x)];/-> ⊢ (f x • fderiv ℝ g x + g x • fderiv ℝ f x) (EuclideanSpace.single k 1) = f x * (fderiv ℝ g x) (EuclideanSpace.single k 1) + g x * (fderiv ℝ f x) (EuclideanSpace.single k 1) -/ rfl
lemma pfd (p) : ContDiff ℝ 1 (pf p) ∧ ∀ k x, pd (pf p) k x=pf (pderiv k p) x := by
 induction p using MvPolynomial.induction_on with
 --> a : ℝ
 --> ⊢ ContDiff ℝ 1 (pf (C a)) ∧ ∀ (k : Fin 3) (x : Space), pd (pf (C a)) k x = pf ((pderiv k) (C a)) x
 | C a => unfold pf;/-> ⊢ (ContDiff ℝ 1 fun x => (eval fun k => x.ofLp k) (C a)) ∧ ∀ (k : Fin 3) (x : Space), pd (fun x => (eval fun k => x.ofLp k) (C a)) k x = (eval fun k => x.ofLp k) ((pderiv k) (C a)) -/ simp [pd,contDiff_const]
 | add p q a b =>
  --> p q : MvPolynomial (Fin 3) ℝ
  --> a : ContDiff ℝ 1 (pf p) ∧ ∀ (k : Fin 3) (x : Space), pd (pf p) k x = pf ((pderiv k) p) x
  --> b : ContDiff ℝ 1 (pf q) ∧ ∀ (k : Fin 3) (x : Space), pd (pf q) k x = pf ((pderiv k) q) x
  --> ⊢ ContDiff ℝ 1 (pf (p + q)) ∧ ∀ (k : Fin 3) (x : Space), pd (pf (p + q)) k x = pf ((pderiv k) (p + q)) x
  rw [show pf (p+q)=pf p+pf q by ext;/-> x✝ : Space  ⊢ pf (p + q) x✝ = (pf p + pf q) x✝ -/ simp [pf]]
  --> ⊢ ContDiff ℝ 1 (pf p + pf q) ∧ ∀ (k : Fin 3) (x : Space), pd (pf p + pf q) k x = pf ((pderiv k) (p + q)) x
  refine ⟨a.1.add b.1,fun k x => ?_⟩
  --> k : Fin 3;  x : Space
  rw [pd,fderiv_add (a.1.differentiable (by simp) x) (b.1.differentiable (by simp) x)]
  --> ⊢ (fderiv ℝ (pf p) x + fderiv ℝ (pf q) x) (EuclideanSpace.single k 1) = pf ((pderiv k) (p + q)) x
  exact (congrArg₂ (·+·) (a.2 k x) (b.2 k x)).trans (by simp [pf])
 | mul_X p i a =>
  --> p : MvPolynomial (Fin 3) ℝ;  i : Fin 3
  --> a : ContDiff ℝ 1 (pf p) ∧ ∀ (k : Fin 3) (x : Space), pd (pf p) k x = pf ((pderiv k) p) x
  --> ⊢ ContDiff ℝ 1 (pf (p * X i)) ∧ ∀ (k : Fin 3) (x : Space), pd (pf (p * X i)) k x = pf ((pderiv k) (p * X i)) x
  rw [show pf (p*X i)=fun x => pf p x*(EuclideanSpace.proj i : Space →L[ℝ] ℝ) x by ext;/-> x✝ : Space  ⊢ pf (p * X i) x✝ = pf p x✝ * (EuclideanSpace.proj i) x✝ -/ simp [pf]]
  --> ⊢ (ContDiff ℝ 1 fun x => pf p x * (EuclideanSpace.proj i) x) ∧ ∀ (k : Fin 3) (x : Space), pd (fun x => pf p x * (EuclideanSpace.proj i) x) k x = pf ((pderiv k) (p * X i)) x
  refine ⟨a.1.mul (ContinuousLinearMap.contDiff _),fun k x => ?_⟩
  --> k : Fin 3;  x : Space
  rw [pdm a.1 (ContinuousLinearMap.contDiff _),a.2,pd,ContinuousLinearMap.fderiv]
  --> ⊢ pf p x * (EuclideanSpace.proj i) (EuclideanSpace.single k 1) + (EuclideanSpace.proj i) x * pf ((pderiv k) p) x = pf ((pderiv k) (p * X i)) x
  by_cases h : i=k <;> simp [pf,h]
lemma Lfp (p k) (ω : Sp) : Lf (pf p) k ω.1=ev (LL k p) ω := by simp only [Lf,(pfd p).2];/-> ⊢ (↑ω).ofLp (k + 1) * pf ((pderiv (k + 2)) p) ↑ω - (↑ω).ofLp (k + 2) * pf ((pderiv (k + 1)) p) ↑ω = (ev ((LL k) p)) ω -/ simp [pf,LLa,eva]
lemma ibp {f} (h : ContDiff ℝ 1 f) (k p) : ∫ ω, Lf f k ω.1*ev p ω+f ω.1*ev (LL k p) ω ∂ms=0 := by
 rw [←Lf0 (h.mul (pfd p).1) k];congr 1;ext ω
 --> ω : ↑Sp  ⊢ Lf f k ↑ω * (ev p) ω + f ↑ω * (ev ((LL k) p)) ω = Lf (fun x => f x * pf p x) k ↑ω
 rw [←Lfp,eva];simp only [Lf,pdm h (pfd p).1];simp only [pf];/-> ⊢ ((↑ω).ofLp (k + 1) * pd f (k + 2) ↑ω - (↑ω).ofLp (k + 2) * pd f (k + 1) ↑ω) * (eval fun k => (↑ω).ofLp k) p + f ↑ω * ((↑ω).ofLp (k + 1) * pd (pf p) (k + 2) ↑ω - (↑ω).ofLp (k + 2) * pd (pf p) (k + 1) ↑ω) = (↑ω).ofLp (k + 1) * (f ↑ω * pd (pf p) (k + 2) ↑ω + (eval fun k => (↑ω).ofLp k) p * pd f (k + 2) ↑ω) - (↑ω).ofLp (k + 2) * (f ↑ω * pd (pf p) (k + 1) ↑ω + (eval fun k => (↑ω).ofLp k) p * pd f (k + 1) ↑ω) -/ ring
lemma Wkp (q) : Wk (ev q) fun k => ev (LL k q) := fun k p => by
 --> ⊢ II ((fun k => ev ((LL k) q)) k * ev p) = -II (ev q * ev ((LL k) p))
 rw [eq_neg_iff_add_eq_zero,←map_add,←ibp (pfd q).1 k p,←(IIh _).2];/-> ⊢ ∫ (x : ↑Sp), ((fun k => ev ((LL k) q)) k * ev p + ev q * ev ((LL k) p)) x ∂ms = ∫ (ω : ↑Sp), Lf (pf q) k ↑ω * (ev p) ω + pf q ↑ω * (ev ((LL k) p)) ω ∂ms -/ simp [Lfp,pf,eva]
def La : Po →ₗ[ℝ] Po := -∑ k, (LL k).toLinearMap ∘ₗ (LL k).toLinearMap
lemma Laa (p) : La p= -∑ k, LL k (LL k p) := by simp [La]
lemma Wk.la {f g} (h : Wk f g) (p) : II (f*ev (La p))=∑ k, II (g k*ev (LL k p)) := by simp [h _ _,Laa,mul_sum]
lemma Las (p q) : II (ev p*ev (La q))=II (ev q*ev (La p)) := by rw [(Wkp p).la,(Wkp q).la];/-> ⊢ ∑ k, II (ev ((LL k) p) * ev ((LL k) q)) = ∑ k, II (ev ((LL k) q) * ev ((LL k) p)) -/ simp only [mul_comm]
def r2 : Po := X 0*X 0+X 1*X 1+X 2*X 2
def Eu (p : Po) : Po := ∑ i, X i*pderiv i p
lemma pcm (i j) (p : Po) : pderiv i (pderiv j p)=pderiv j (pderiv i p) := …  -- left out, as it's much like another proof
lemma LaE (p) : La p=Eu (Eu p)+Eu p-r2*∑ i, pderiv i (pderiv i p) := by
 simp [Laa,LLa,Eu,r2,Fin.sum_univ_three,pcm 1 0,pcm 2 0,pcm 2 1];ring
lemma Lar (p) : La (r2*p)=r2*La p := by
 have this (k) : LL k r2=0 := by fin_cases k <;> simp [LLa,r2] <;> ring
 simp [Laa,this,mul_sum]
lemma LaX (i) : La (X i)=(2:ℝ)•X i := by fin_cases i <;> simp [Laa,LLa,Fin.sum_univ_three,two_smul]
def lam (d : ℕ) : ℝ := d*(d+1)
lemma lamm {d e} (h : d<e) : lam d<lam e := by unfold lam;/-> ⊢ ↑d * (↑d + 1) < ↑e * (↑e + 1) -/ gcongr
def UU (f : CS) : ℕ → Po → Prop
 | 0,p => p=0
 | d+1,p => ∃ q e, p=q+e ∧ UU f d q ∧ La e=lam d•e ∧ (d<2 → II (f*ev e)=0)
lemma U0 (f d) : UU f d 0 := by
 induction d with
 --> ⊢ UU f 0 0
 | zero => rfl
 --> h : UU f d 0  ⊢ UU f (d + 1) 0
 | succ d h => exact ⟨0,0,by simp,h,by simp,by simp⟩
lemma Um {f d e p} (h : d ≤ e) (u : UU f d p) : UU f e p := by
 induction h with
 --> ⊢ UU f d p
 | refl => exact u
 --> a✝ : d.le m✝;  h : UU f m✝ p  ⊢ UU f m✝.succ p
 | step _ h => exact ⟨p,0,by simp,h,by simp,by simp⟩
lemma Ua {f d p q} (u : UU f d p) (v : UU f d q) : UU f d (p+q) := by
 induction d generalizing p q with
 --> u : UU f 0 p;  v : UU f 0 q  ⊢ UU f 0 (p + q)
 | zero => simp_all [UU]
 | succ d h =>
  --> h : ∀ {p q : Po}, UU f d p → UU f d q → UU f d (p + q);  u : UU f (d + 1) p;  v : UU f (d + 1) q
  --> ⊢ UU f (d + 1) (p + q)
  obtain ⟨a,b,rfl,c,e,g⟩ := u
  --> a b : Po;  c : UU f d a;  e : La b = lam d • b;  g : d < 2 → II (f * ev b) = 0
  --> ⊢ UU f (d + 1) (a + b + q)
  obtain ⟨a',b',rfl,c',e',g'⟩ := v
  --> a' b' : Po;  c' : UU f d a';  e' : La b' = lam d • b';  g' : d < 2 → II (f * ev b') = 0
  --> ⊢ UU f (d + 1) (a + b + (a' + b'))
  exact ⟨a+a',b+b',by ring,h c c',by simp [e,e'],fun h => by simp [mul_add,g h,g' h]⟩
lemma Us {f d n p} (u : UU f d p) (l : d ≤ n) : ∃ q, UU f d q ∧ lam n•q-La q=r2*p := by
 induction d generalizing p with
 --> u : UU f 0 p;  l : 0 ≤ n  ⊢ ∃ q, UU f 0 q ∧ lam n • q - La q = r2 * p
 | zero => simp_all [UU]
 | succ d h =>
  --> h : ∀ {p : Po}, UU f d p → d ≤ n → ∃ q, UU f d q ∧ lam n • q - La q = r2 * p;  u : UU f (d + 1) p
  --> l : d + 1 ≤ n  ⊢ ∃ q, UU f (d + 1) q ∧ lam n • q - La q = r2 * p
  obtain ⟨a,b,rfl,c,e,g⟩ := u
  --> a b : Po;  c : UU f d a;  e : La b = lam d • b;  g : d < 2 → II (f * ev b) = 0
  --> ⊢ ∃ q, UU f (d + 1) q ∧ lam n • q - La q = r2 * (a + b)
  obtain ⟨q,u,v⟩ := h c (by omega)
  --> q : Po;  u : UU f d q;  v : lam n • q - La q = r2 * a
  have r : ev r2=1 := by ext ω;/-> ω : ↑Sp  ⊢ (ev r2) ω = 1 ω -/ simp [r2,←sq,sp1]
  have := (sub_pos.2 (lamm l)).ne'
  --> this : lam n - lam d ≠ 0
  refine ⟨_,⟨q,(lam n-lam d)⁻¹•(r2*b),rfl,u,?_,fun h => by simp [r,g h]⟩,?_⟩
  --> ⊢ La ((lam n - lam d)⁻¹ • (r2 * b)) = lam d • (lam n - lam d)⁻¹ • (r2 * b)
  · rw [map_smul,Lar,e,mul_smul_comm,smul_comm]
  --> ⊢ lam n • (q + (lam n - lam d)⁻¹ • (r2 * b)) - La (q + (lam n - lam d)⁻¹ • (r2 * b)) = r2 * (a + b)
  · rw [mul_add,←v,map_add,map_smul,Lar,e,mul_smul_comm];/-> ⊢ … - (La q + (lam n - lam d)⁻¹ • lam d • (r2 * b)) = lam n • q - La q + r2 * b -/ match_scalars <;> field_simp
lemma Uo {f d n p z} (u : UU f d p) (l : d ≤ n) (hz : La z=lam n•z) : II (ev p*ev z)=0 := by
 induction d generalizing p with
 --> u : UU f 0 p;  l : 0 ≤ n
 | zero => simp_all [UU]
 | succ d h =>
  --> h : ∀ {p : Po}, UU f d p → d ≤ n → II (ev p * ev z) = 0;  u : UU f (d + 1) p;  l : d + 1 ≤ n
  obtain ⟨a,b,rfl,c,e,g⟩ := u
  --> a b : Po;  c : UU f d a;  e : La b = lam d • b;  g : d < 2 → II (f * ev b) = 0
  --> ⊢ II (ev (a + b) * ev z) = 0
  have := Las b z
  --> this : II (ev b * ev (La z)) = II (ev z * ev (La b))
  simp [e,hz,mul_comm (ev z),(lamm l).ne'] at this
  --> this : II (ev b * ev z) = 0
  simp [add_mul,h c (by omega),this]
lemma Ui {f d p} (u : UU f d p) : ∃ q, UU f d q ∧ II (f*ev (La q))=II (f*ev p) ∧ 6*II (ev q*ev (La q)) ≤ II (ev p*ev p) := by
 induction d generalizing p with
 --> u : UU f 0 p
 --> ⊢ ∃ q, UU f 0 q ∧ II (f * ev (La q)) = II (f * ev p) ∧ 6 * II (ev q * ev (La q)) ≤ II (ev p * ev p)
 | zero => simp_all [UU]
 | succ d h =>
  --> h : ∀ {p : Po}, UU f d p → ∃ q, UU f d q ∧ II (f * ev (La q)) = II (f * ev p) ∧ 6 * II (ev q * ev (La q)) ≤ II (ev p * ev p)
  --> u : UU f (d + 1) p
  --> ⊢ ∃ q, UU f (d + 1) q ∧ II (f * ev (La q)) = II (f * ev p) ∧ 6 * II (ev q * ev (La q)) ≤ II (ev p * ev p)
  obtain ⟨a,b,rfl,c,e,g⟩ := u
  --> a b : Po;  c : UU f d a;  e : La b = lam d • b;  g : d < 2 → II (f * ev b) = 0
  --> ⊢ ∃ q, UU f (d + 1) q ∧ II (f * ev (La q)) = II (f * ev (a + b)) ∧ 6 * II (ev q * ev (La q)) ≤ II (ev (a + b) * ev (a + b))
  obtain ⟨q,u,v,w⟩ := h c
  --> q : Po;  u : UU f d q;  v : II (f * ev (La q)) = II (f * ev a)
  --> w : 6 * II (ev q * ev (La q)) ≤ II (ev a * ev a)
  have o := Uo c le_rfl e
  --> o : II (ev a * ev b) = 0
  have o2 := Uo u le_rfl e
  --> o2 : II (ev q * ev b) = 0
  have P := II0 (ev b)
  --> P : 0 ≤ II (ev b * ev b)
  rw [show II (ev (a+b)*ev (a+b))=II (ev a*ev a)+II (ev b*ev b) by simp [mul_add,add_mul,mul_comm (ev b) (ev a),o]]
  --> ⊢ ∃ q, UU f (d + 1) q ∧ … ∧ 6 * II (ev q * ev (La q)) ≤ II (ev a * ev a) + II (ev b * ev b)
  by_cases l : d<2
  --> l : d < 2
  · exact ⟨q,Um (by omega) u,by simp [mul_add,v,g l],by linarith⟩
  --> l : ¬d < 2
  have L : 6 ≤ lam d := by have : (2:ℝ) ≤ d := by exact_mod_cast not_lt.1 l
                           unfold lam;/-> ⊢ 6 ≤ ↑d * (↑d + 1) -/ nlinarith
  have L0 : lam d≠0 := by linarith
  refine ⟨_,⟨q,(lam d)⁻¹•b,rfl,u,by simp [e,L0],fun h => (l h).elim⟩,by simp [e,L0,mul_add,v],?_⟩
  --> ⊢ 6 * II (ev (q + (lam d)⁻¹ • b) * ev (La (q + (lam d)⁻¹ • b))) ≤ II (ev a * ev a) + II (ev b * ev b)
  simp [e,L0,mul_add,add_mul,Las b q,o2]
  --> ⊢ 6 * II (ev q * ev (La q)) + 6 * ((lam d)⁻¹ * II (ev b * ev b)) ≤ II (ev a * ev a) + II (ev b * ev b)
  have : 6*(lam d)⁻¹ ≤ 1 := (div_le_one (by linarith)).2 L
  nlinarith
lemma Uall {f} (h0 : II f=0) (h1 : ∀ i, II (f*ev (X i))=0) (p) : ∃ d, UU f d p := by
 have z (p : Po) (h : p.IsHomogeneous 0) : ∃ c : ℝ, p=c•1 := ⟨_,(totalDegree_eq_zero_iff_eq_C.1 (Nat.le_zero.1 h.totalDegree_le)).trans (C_eq_smul_one)⟩
 have this (d) : ∀ p : Po, p.IsHomogeneous d → UU f (d+1) p := by
  induction d using Nat.twoStepInduction with
  --> ⊢ ∀ (p : Po), IsHomogeneous p 0 → UU f (0 + 1) p
  | zero => intro p h;obtain ⟨c,rfl⟩ := z p h;/-> c : ℝ;  h : IsHomogeneous (c • 1) 0  ⊢ UU f (0 + 1) (c • 1) -/ exact ⟨0,_,(zero_add _).symm,rfl,by simp [Laa,lam],by simp [h0]⟩
  | one =>
   --> ⊢ ∀ (p : Po), IsHomogeneous p 1 → UU f (1 + 1) p
   intro p h
   --> h : IsHomogeneous p 1
   choose c hc using fun i => z (pderiv i p) h.pderiv
   --> c : Fin 3 → ℝ;  hc : ∀ (i : Fin 3), (pderiv i) p = c i • 1
   have := h.sum_X_mul_pderiv
   --> this : ∑ i, X i * (pderiv i) p = 1 • p
   simp only [hc,one_smul,mul_smul_comm,mul_one] at this
   --> this : ∑ x, c x • X x = p
   rw [←this]
   --> ⊢ UU f (1 + 1) (∑ x, c x • X x)
   exact ⟨0,_,(zero_add _).symm,U0 ..,by simp [LaX,lam,Fin.sum_univ_three];module,by simp [mul_sum,h1]⟩
  | more d ih _ =>
   --> ih : ∀ (p : Po), IsHomogeneous p d → UU f (d + 1) p
   --> a✝ : ∀ (p : Po), IsHomogeneous p (d + 1) → UU f (d + 1 + 1) p
   --> ⊢ ∀ (p : Po), IsHomogeneous p (d + 2) → UU f (d + 2 + 1) p
   intro p h
   --> h : IsHomogeneous p (d + 2)
   obtain ⟨q,u,v⟩ := Us (n:=d+2) (ih (∑ i, pderiv i (pderiv i p)) (IsHomogeneous.sum _ _ _ fun i _ => h.pderiv.pderiv)) (by omega)
   --> q : Po;  u : UU f (d + 1) q;  v : lam (d + 2) • q - La q = r2 * ∑ i, (pderiv i) ((pderiv i) p)
   refine ⟨q,p-q,by ring,Um (by omega) u,?_,by omega⟩
   --> ⊢ La (p - q) = lam (d + 2) • (p - q)
   have e : Eu p=(d+2)•p := h.sum_X_mul_pderiv
   have e2 : Eu ((d+2)•p)=(d+2)•Eu p := by simp only [Eu,map_nsmul,mul_smul_comm,smul_sum]
   rw [map_sub,LaE p,←v,e,e2,e,lam];/-> ⊢ (d + 2) • (d + 2) • p + (d + 2) • p - ((↑(d + 2) * (↑(d + 2) + 1)) • q - La q) - La q = (↑(d + 2) * (↑(d + 2) + 1)) • (p - q) -/ module
 induction p using MvPolynomial.induction_on' with
 --> u : Fin 3 →₀ ℕ;  a : ℝ  ⊢ ∃ d, UU f d ((monomial u) a)
 | monomial u a => exact ⟨_,this _ _ (isHomogeneous_monomial a rfl)⟩
 --> p q : MvPolynomial (Fin 3) ℝ;  a : ∃ d, UU f d p;  b : ∃ d, UU f d q  ⊢ ∃ d, UU f d (p + q)
 | add p q a b => obtain ⟨d,a⟩ := a;obtain ⟨e,b⟩ := b;/-> d : ℕ;  a : UU f d p;  e : ℕ;  b : UU f e q -/ exact ⟨d+e,Ua (Um (by omega) a) (Um (by omega) b)⟩
lemma gap {f g} (h : Wk f g) (h0 : II f=0) (h1 : ∀ i, II (f*ev (X i))=0) : 6*II (f*f) ≤ ∑ k, II (g k*g k) := by
 have c : Continuous II := AddMonoidHomClass.continuous_of_bound II (ms.real Set.univ) fun f => by
  --> h : Wk f✝ g;  h0 : II f✝ = 0;  h1 : ∀ (i : Fin 3), II (f✝ * ev (X i)) = 0
  --> ⊢ ‖II f‖ ≤ ms.real Set.univ * ‖f‖
  rw [mul_comm];/-> ⊢ ‖II f‖ ≤ ‖f‖ * ms.real Set.univ -/ exact norm_integral_le_of_norm_le_const (.of_forall f.norm_coe_le_norm)
 have D := ContinuousMap.continuousMap_mem_subalgebra_closure_of_separatesPoints ev.range (fun x y h => by
  --> x y : ↑Sp;  h : x ≠ y  ⊢ ∃ f ∈ (fun f => ⇑f) '' ↑ev.range, f x ≠ f y
  obtain ⟨k,e⟩ : ∃ k, x.1 k≠y.1 k := by contrapose! h;ext k;/-> h : ∀ (k : Fin 3), (↑x).ofLp k = (↑y).ofLp k;  k : Fin 3  ⊢ (↑x).ofLp k = (↑y).ofLp k -/ exact h k
  exact ⟨_,⟨ev (X k),⟨_,rfl⟩,rfl⟩,by simpa⟩) f
 --> D : f ∈ ev.range.topologicalClosure
 have : f ∈ {p : CS | 12*II (f*p)-6*II (p*p) ≤ ∑ k, II (g k*g k)} := by
  refine closure_minimal (s:=(ev.range : Set CS)) ?_ (isClosed_le (by fun_prop) (by fun_prop)) D
  --> ⊢ ↑ev.range ⊆ {b | 12 * II (f * b) - 6 * II (b * b) ≤ ∑ k, II (g k * g k)}
  rintro _ ⟨p,rfl⟩
  --> p : Po  ⊢ ev.toRingHom p ∈ {b | 12 * II (f * b) - 6 * II (b * b) ≤ ∑ k, II (g k * g k)}
  obtain ⟨d,u⟩ := Uall h0 h1 p
  --> d : ℕ;  u : UU f d p
  obtain ⟨q,-,v,w⟩ := Ui u
  --> q : Po;  v : II (f * ev (La q)) = II (f * ev p);  w : 6 * II (ev q * ev (La q)) ≤ II (ev p * ev p)
  rw [h.la] at v;rw [(Wkp q).la] at w
  --> v : ∑ k, II (g k * ev ((LL k) q)) = II (f * ev p)
  --> w : 6 * ∑ k, II (ev ((LL k) q) * ev ((LL k) q)) ≤ II (ev p * ev p)
  have := sum_nonneg fun k (_ : k ∈ univ) => II0 (g k-(6:ℝ)•ev (LL k q))
  --> this : 0 ≤ ∑ i, II ((g i - 6 • ev ((LL i) q)) * (g i - 6 • ev ((LL i) q)))
  simp only [sub_mul,mul_sub,smul_mul_assoc,mul_smul_comm,map_sub,map_smul,smul_eq_mul,mul_comm (ev _) (g _),sum_sub_distrib,←mul_sum] at this
  --> this : 0 ≤ ∑ x, II (g x * g x) - 6 * ∑ i, II (g i * ev ((LL i) q)) - (6 * ∑ i, II (g i * ev ((LL i) q)) - 6 * (6 * ∑ i, II (ev ((LL i) q) * ev ((LL i) q))))
  change 12*II (f*ev p)-6*II (ev p*ev p) ≤ _
  --> ⊢ 12 * II (f * ev p) - 6 * II (ev p * ev p) ≤ ∑ k, II (g k * g k)
  linarith
 have := this.out;/-> this : 12 * II (f * f) - 6 * II (f * f) ≤ ∑ k, II (g k * g k) -/ linarith
def y0 : Fin 4 → Po := Fin.cons 1 X
def la (a : Fin 4) : ℝ := if a=0 then 0 else 2
lemma y0e (a) : La (y0 a)=la a•y0 a := by
 refine Fin.cases ?_ (fun i => ?_) a
 --> ⊢ La (y0 0) = la 0 • y0 0
 · simp [y0,la,Laa]
 --> i : Fin 3  ⊢ La (y0 i.succ) = la i.succ • y0 i.succ
 · simp [y0,la,LaX]
lemma y0o (a b) (h : a≠b) : II (ev (y0 a)*ev (y0 b))=0 := by
 have z (i) : II (ev (X i))=0 := by have := Las 1 (X i);rw [LaX] at this;/-> this : II (ev 1 * ev (2 • X i)) = II (ev (X i) * ev (La 1)) -/ simpa [Laa] using this
 have a0 := Wkp (X 1) 0 (X 1)
 --> a0 : II ((fun k => ev ((LL k) (X 1))) 0 * ev (X 1)) = -II (ev (X 1) * ev ((LL 0) (X 1)))
 have a1 := Wkp (X 2) 1 (X 2)
 --> a1 : II ((fun k => ev ((LL k) (X 2))) 1 * ev (X 2)) = -II (ev (X 2) * ev ((LL 1) (X 2)))
 have a2 := Wkp (X 0) 2 (X 0)
 --> a2 : II ((fun k => ev ((LL k) (X 0))) 2 * ev (X 0)) = -II (ev (X 0) * ev ((LL 2) (X 0)))
 simp [LLa,mul_comm] at a0 a1 a2
 --> a0 : -II (ev (X 1) * ev (X 2)) = II (ev (X 1) * ev (X 2))
 --> a1 : -II (ev (X 0) * ev (X 2)) = II (ev (X 0) * ev (X 2))
 --> a2 : -II (ev (X 0) * ev (X 1)) = II (ev (X 0) * ev (X 1))
 rw [show y0=![1,X 0,X 1,X 2] by funext i;/-> i : Fin 4  ⊢ y0 i = ![1, X 0, X 1, X 2] i -/ fin_cases i <;> rfl]
 --> ⊢ II (ev (![1, X 0, X 1, X 2] a) * ev (![1, X 0, X 1, X 2] b)) = 0
 fin_cases a <;> fin_cases b <;> simp [z,mul_comm] at h ⊢ <;> linarith
lemma y0p (a) : 0<II (ev (y0 a)*ev (y0 a)) := by
 obtain ⟨ω,h⟩ : ∃ ω, ev (y0 a) ω≠0 := Fin.cases ⟨⟨EuclideanSpace.single 0 1,by simp⟩,by simp [y0]⟩ (fun i => ⟨⟨EuclideanSpace.single i 1,by simp⟩,by simp [y0]⟩) a
 exact integral_pos_of_integrable_nonneg_nonzero (x:=ω) (map_continuous _) (IIh _).1 (fun _ => mul_self_nonneg _) (mul_ne_zero h h)
def yp (a : Fin 4) : Po := (√(II (ev (y0 a)*ev (y0 a))))⁻¹•y0 a
def co (f : CS) (a) := II (f*ev (yp a))
lemma ypo (a b) : II (ev (yp a)*ev (yp b))=if a=b then 1 else 0 := by
 split_ifs with h
 --> h : a = b  ⊢ II (ev (yp a) * ev (yp b)) = 1
 · subst h;have := y0p a;simp [yp];/-> this : 0 < II (ev (y0 a) * ev (y0 a))  ⊢ (√(II (ev (y0 a) * ev (y0 a))))⁻¹ * ((√(II (ev (y0 a) * ev (y0 a))))⁻¹ * II (ev (y0 a) * ev (y0 a))) = 1 -/ rw [←mul_assoc,←mul_inv,Real.mul_self_sqrt this.le,inv_mul_cancel₀ this.ne']
 --> h : ¬a = b  ⊢ II (ev (yp a) * ev (yp b)) = 0
 · simp [yp,y0o a b h]
def pj (f : CS) : Po := ∑ a, co f a•yp a
def pp (f : CS) := f-ev (pj f)
lemma ppo (f a) : II (pp f*ev (yp a))=0 := by simp [pp,pj,sub_mul,sum_mul,ypo,co]
lemma pyth (f g) : II (f*g)=∑ a, co f a*co g a+II (pp f*pp g) := by
 have : II (pp f*pp g)=II (g*pp f) := by rw [pp.eq_1 g];/-> ⊢ II (pp f * (g - ev (pj g))) = II (g * pp f) -/ simp [mul_sub,pj,mul_sum,ppo,mul_comm g]
 rw [this];/-> ⊢ II (f * g) = ∑ a, co f a * co g a + II (g * pp f) -/ simp [pp,pj,mul_sub,mul_sum,co,mul_comm g f]
lemma gap2 {f g} (h : Wk f g) : ∑ a, la a*(co f a*co f a)+6*II (pp f*pp f) ≤ ∑ k, II (g k*g k) := by
 have z (a) : II (pp f*ev (y0 a))=0 := by simpa [yp,(Real.sqrt_pos.2 (y0p a)).ne'] using ppo f a
 have := gap (f:=pp f) (g:=fun k => g k-ev (LL k (pj f))) (fun k p => by simp only [pp,sub_mul,map_sub,h k p,Wkp (pj f) k p];ring) (by simpa [y0] using z 0) (fun i => z i.succ)
 --> this : 6 * II (pp f * pp f) ≤ ∑ k, II ((g k - ev ((LL k) (pj f))) * (g k - ev ((LL k) (pj f))))
 simp only [sub_mul,mul_sub,map_sub,mul_comm (ev _) (g _),sum_sub_distrib,←h.la,←(Wkp (pj f)).la] at this
 --> this : 6 * II (pp f * pp f) ≤ ∑ x, II (g x * g x) - II (f * ev (La (pj f))) - (II (f * ev (La (pj f))) - II (ev (pj f) * ev (La (pj f))))
 have e (a) : La (yp a)=la a•yp a := by rw [yp,map_smul,y0e,smul_comm]
 have a : II (f*ev (La (pj f)))=∑ a, la a*(co f a*co f a) := by simp [pj,e,mul_sum,co,mul_left_comm]
 have b : II (ev (pj f)*ev (La (pj f)))=∑ a, la a*(co f a*co f a) := by simp [pj,e,mul_sum,sum_mul,ypo,mul_left_comm]
 linarith
end
macro "ii" : tactic => `(tactic| exact Continuous.intervalIntegrable (by fun_prop) _ _)
lemma ih {a b : ℝ} (h : a ≤ b) (f : ℝ → ℝ) (c : Continuous f := by fun_prop) : HI (volume.restrict (Set.Ioc a b)) f (∫ r in a..b, f r) := ⟨c.integrableOn_Ioc,(intervalIntegral.integral_of_le h).symm⟩
lemma HI.iv {a b v : ℝ} {f g : ℝ → ℝ} (k : HI (volume.restrict (Set.Ioc a b)) f v) (h : a ≤ b) (e : ∀ x, f x=g x) : ∫ r in a..b, g r=v := (intervalIntegral.integral_of_le h).trans (k.to e rfl).2
lemma ftc {a b : ℝ} {P P' : ℝ → ℝ} (h : a ≤ b) (d : ∀ x ∈ Set.Icc a b, HasDerivAt P (P' x) x) (g : ℝ → ℝ) (c : Continuous g) (l : ∀ x, a<x → x<b → P' x ≤ g x) : P b-P a ≤ ∫ r in a..b, g r :=
 intervalIntegral.sub_le_integral_of_hasDeriv_right_of_le h (fun x k => (d x k).continuousAt.continuousWithinAt) (fun x k => (d x ⟨k.1.le,k.2.le⟩).hasDerivWithinAt) c.integrableOn_Icc fun x k => l x k.1 k.2
lemma dq (p q x : ℝ) : HasDerivAt (fun r => p+q*r^2) (2*q*x) x := (((hasDerivAt_pow 2 x).const_mul q).const_add p).congr_deriv (by simp;/-> ⊢ q * (2 * x) = 2 * q * x -/ ring)
def itp (a b s t r : ℝ) := s+(t-s)/(b^2-a^2)*(r^2-a^2)
lemma itd (a b s t x) : HasDerivAt (itp a b s t) (2*((t-s)/(b^2-a^2))*x) x := ((((hasDerivAt_pow 2 x).sub_const (a^2)).const_mul ((t-s)/(b^2-a^2))).const_add s).congr_deriv (by simp;/-> ⊢ (t - s) / (b ^ 2 - a ^ 2) * (2 * x) = 2 * ((t - s) / (b ^ 2 - a ^ 2)) * x -/ ring)
section
variable {u v : ℝ → ℝ} (D : ∀ x, HasDerivAt u (v x) x) (cu : Continuous u) (cv : Continuous v) {a b m : ℝ} (a0 : 0 ≤ a) (ab : a<b) (hm : ∫ r in a..b, r*u r=(b^2-a^2)/2*m)
include D cu cv a0 ab hm
lemma vari : (b^2-a^2)/2*m^2 ≤ ∫ r in a..b, r*u r^2 ∧ ∫ r in a..b, r*u r^2 ≤ (b^2-a^2)/2*m^2+CV a b*∫ r in a..b, r^2*v r^2 := by
 have V (z) : HI (volume.restrict (Set.Ioc a b)) (fun r => r*(u r-z)^2) ((∫ r in a..b, r*u r^2)+(b^2-a^2)/2*((z-m)^2-m^2)) :=
  (((ih ab.le fun r => r*u r^2).sub ((ih ab.le fun r => r*u r).mul (2*z))).add ((ih ab.le fun r => r).mul (z^2))).to (fun x => by ring) (by rw [hm,integral_id];/-> z : ℝ  ⊢ (∫ (r : ℝ) in a..b, r * u r ^ 2) - 2 * z * ((b ^ 2 - a ^ 2) / 2 * m) + z ^ 2 * ((b ^ 2 - a ^ 2) / 2) = (∫ (r : ℝ) in a..b, r * u r ^ 2) + (b ^ 2 - a ^ 2) / 2 * ((z - m) ^ 2 - m ^ 2) -/ ring)
 constructor
 --> ⊢ (b ^ 2 - a ^ 2) / 2 * m ^ 2 ≤ ∫ (r : ℝ) in a..b, r * u r ^ 2
 · have : 0 ≤ ∫ r in a..b, r*(u r-m)^2 := intervalIntegral.integral_nonneg ab.le fun r h => mul_nonneg (a0.trans h.1) (sq_nonneg _)
   rw [(V m).iv ab.le fun _ => rfl] at this;/-> this : 0 ≤ (∫ (r : ℝ) in a..b, r * u r ^ 2) + (b ^ 2 - a ^ 2) / 2 * ((m - m) ^ 2 - m ^ 2) -/ linarith
 --> ⊢ ∫ (r : ℝ) in a..b, r * u r ^ 2 ≤ (b ^ 2 - a ^ 2) / 2 * m ^ 2 + CV a b * ∫ (r : ℝ) in a..b, r ^ 2 * v r ^ 2
 obtain ⟨c,hc⟩ : ∃ c, (a+b)/2=c := ⟨_,rfl⟩
 have ac : a<c := by linarith
 have cb : c<b := by linarith
 have c0 : 0<c := by linarith
 have H (p q e : ℝ) (p0 : 0 ≤ p) (pq : p ≤ q) (l : ∀ r, p<r → r<q → (e^2-r^2)^2/r^3 ≤ CV a b) := ftc pq (fun x _ => (dq (e^2) (-1) x).fun_mul (((D x).sub_const (u c)).fun_pow 2)) (fun r => CV a b*(r^2*v r^2)-r*(u r-u c)^2) (by fun_prop) (fun r h k => by
  --> p q e : ℝ;  p0 : 0 ≤ p;  pq : p ≤ q
  --> l : ∀ (r : ℝ), p < r → r < q → (e ^ 2 - r ^ 2) ^ 2 / r ^ 3 ≤ CV a b;  r : ℝ;  h : p < r;  k : r < q
  --> ⊢ 2 * -1 * r * (u r - u c) ^ 2 + (e ^ 2 + -1 * r ^ 2) * (↑2 * (u r - u c) ^ (2 - 1) * v r) ≤ CV a b * (r ^ 2 * v r ^ 2) - r * (u r - u c) ^ 2
  have r0 : 0<r := by linarith
  grw [←l r h k]
  --> ⊢ … ≤ (e ^ 2 - r ^ 2) ^ 2 / r ^ 3 * (r ^ 2 * v r ^ 2) - r * (u r - u c) ^ 2
  have : 0 ≤ (r*(u r-u c)-(e^2-r^2)*v r)^2/r := by positivity
  rw [←sub_nonneg];refine this.trans_eq ?_;norm_num;field_simp;/-> ⊢ (r * (u r - u c) - (e ^ 2 - r ^ 2) * v r) ^ 2 = (e ^ 2 - r ^ 2) ^ 2 * v r ^ 2 - r ^ 2 * (u r - u c) ^ 2 - r * (u r - u c) * 2 * (-(r * (u r - u c)) + v r * (e ^ 2 + -r ^ 2)) -/ ring)
 --> H : ∀ (p q e : ℝ), 0 ≤ p → p ≤ q → (∀ (r : ℝ), p < r → r < q → (e ^ 2 - r ^ 2) ^ 2 / r ^ 3 ≤ CV a b) → (e ^ 2 + -1 * q ^ 2) * (u q - u c) ^ 2 - (e ^ 2 + -1 * p ^ 2) * (u p - u c) ^ 2 ≤ ∫ (r : ℝ) in p..q, CV a b * (r ^ 2 * v r ^ 2) - r * (u r - u c) ^ 2
 have h1 := H a c a a0 ac.le fun r h k => by
  --> r : ℝ;  h : a < r;  k : r < c  ⊢ (a ^ 2 - r ^ 2) ^ 2 / r ^ 3 ≤ CV a b
  have r0 : 0<r := by linarith
  rw [CV,hc]
  --> ⊢ (a ^ 2 - r ^ 2) ^ 2 / r ^ 3 ≤ (b ^ 2 - c ^ 2) ^ 2 / c ^ 3
  calc _ = r*(1-(a/r)^2)^2 := by field_simp;/-> ⊢ (a ^ 2 - r ^ 2) ^ 2 = (r ^ 2 - a ^ 2) ^ 2 -/ ring
   _ ≤ c*(1-(a/c)^2)^2 := by
    have : 0 ≤ 1-(a/r)^2 := sub_nonneg.2 (pow_le_one₀ (by positivity) ((div_le_one r0).2 h.le))
    gcongr
   _ = (c^2-a^2)^2/c^3 := by field_simp
   _ ≤ _ := by gcongr ?_^2/_ <;> nlinarith
 --> h1 : (a ^ 2 + -1 * c ^ 2) * (u c - u c) ^ 2 - (a ^ 2 + -1 * a ^ 2) * (u a - u c) ^ 2 ≤ ∫ (r : ℝ) in a..c, CV a b * (r ^ 2 * v r ^ 2) - r * (u r - u c) ^ 2
 have h2 := H c b b c0.le cb.le fun r h k => by
  --> r : ℝ;  h : c < r;  k : r < b  ⊢ (b ^ 2 - r ^ 2) ^ 2 / r ^ 3 ≤ CV a b
  have : 0 ≤ b^2-r^2 := by nlinarith
  rw [CV,hc];/-> ⊢ (b ^ 2 - r ^ 2) ^ 2 / r ^ 3 ≤ (b ^ 2 - c ^ 2) ^ 2 / c ^ 3 -/ gcongr
 --> h2 : (b ^ 2 + -1 * b ^ 2) * (u b - u c) ^ 2 - (b ^ 2 + -1 * c ^ 2) * (u c - u c) ^ 2 ≤ ∫ (r : ℝ) in c..b, CV a b * (r ^ 2 * v r ^ 2) - r * (u r - u c) ^ 2
 have h := add_le_add h1 h2
 --> h : (a ^ 2 + -1 * c ^ 2) * (u c - u c) ^ 2 - (a ^ 2 + -1 * a ^ 2) * (u a - u c) ^ 2 + ((b ^ 2 + -1 * b ^ 2) * (u b - u c) ^ 2 - (b ^ 2 + -1 * c ^ 2) * (u c - u c) ^ 2) ≤ (∫ (r : ℝ) in a..c, CV a b * (r ^ 2 * v r ^ 2) - r * (u r - u c) ^ 2) + ∫ (r : ℝ) in c..b, CV a b * (r ^ 2 * v r ^ 2) - r * (u r - u c) ^ 2
 rw [intervalIntegral.integral_add_adjacent_intervals (by ii) (by ii),(((ih ab.le fun r => r^2*v r^2).mul (CV a b)).sub (V (u c))).iv ab.le fun _ => rfl] at h
 --> h : … ≤ (CV a b * ∫ (r : ℝ) in a..b, r ^ 2 * v r ^ 2) - ((∫ (r : ℝ) in a..b, r * u r ^ 2) + (b ^ 2 - a ^ 2) / 2 * ((u c - m) ^ 2 - m ^ 2))
 have := mul_nonneg (show 0 ≤ b^2-a^2 by nlinarith only [a0,ab]) (sq_nonneg (u c-m))
 --> this : 0 ≤ (b ^ 2 - a ^ 2) * (u c - m) ^ 2
 linarith
lemma flx (s t k : ℝ) (k0 : 0<k) (z : a=0 → s=0) : 2*t*u b-2*s*u a-2*(t-s)*m-(b-a)/(a+b)/k*(s^2/a+t^2/b) ≤ k*∫ r in a..b, r^2*v r^2 := by
 have M : 0<b^2-a^2 := by nlinarith
 have b0 : 0<b := by linarith
 let Q := (t^2-s^2)/(b^2-a^2)
 let P := s^2-Q*a^2
 have d (x) (h : x ∈ Set.Icc a b) : HasDerivAt (fun r => P*r⁻¹) (P* -(x^2)⁻¹) x := by
  rcases a0.eq_or_lt' with e|e
  --> e : a = 0
  · simpa [P,e,z e] using hasDerivAt_const x (0:ℝ)
  --> e : 0 < a
  · exact (hasDerivAt_inv (e.trans_le h.1).ne').const_mul P
 have := ftc ab.le (fun x h => (((itd a b s t x).fun_mul (D x)).const_mul 2).fun_add (((d x h).fun_sub ((hasDerivAt_id' x).const_mul Q)).div_const k)) (fun r => k*(r^2*v r^2)+4*((t-s)/(b^2-a^2))*(r*u r)) (by fun_prop) (fun r h l => by
  --> r : ℝ;  h : a < r;  l : r < b
  --> ⊢ 2 * (2 * ((t - s) / (b ^ 2 - a ^ 2)) * r * u r + itp a b s t r * v r) + (P * -(r ^ 2)⁻¹ - Q * 1) / k ≤ k * (r ^ 2 * v r ^ 2) + 4 * ((t - s) / (b ^ 2 - a ^ 2)) * (r * u r)
  have : 0<r := by linarith
  have : 0<r^2-a^2 := by nlinarith
  have : 0<b^2-r^2 := by nlinarith
  have p : 0 ≤ ((k*r^2*v r-itp a b s t r)^2+((t-s)/(b^2-a^2))^2*(r^2-a^2)*(b^2-r^2))/(k*r^2) := by positivity
  rw [←sub_nonneg];refine p.trans_eq ?_;simp only [itp,P,Q];field_simp;/-> ⊢ (k * r ^ 2 * v r * (b ^ 2 - a ^ 2) - (s * (b ^ 2 - a ^ 2) + (t - s) * (r ^ 2 - a ^ 2))) ^ 2 + (t - s) ^ 2 * (r ^ 2 - a ^ 2) * (b ^ 2 - r ^ 2) = (b ^ 2 - a ^ 2) * (k * r ^ 3 * (k * r * v r ^ 2 * (b ^ 2 - a ^ 2) + (t - s) * 4 * u r) - (k * r ^ 2 * 2 * (r * (t - s) * u r * 2 + v r * (s * (b ^ 2 - a ^ 2) + (t - s) * (r ^ 2 - a ^ 2))) + (-(s ^ 2 * (b ^ 2 - a ^ 2) - a ^ 2 * (t ^ 2 - s ^ 2)) - r ^ 2 * (t ^ 2 - s ^ 2)))) -/ ring)
 --> this : 2 * (itp a b s t b * u b) + (P * b⁻¹ - Q * b) / k - (2 * (itp a b s t a * u a) + (P * a⁻¹ - Q * a) / k) ≤ ∫ (r : ℝ) in a..b, k * (r ^ 2 * v r ^ 2) + 4 * ((t - s) / (b ^ 2 - a ^ 2)) * (r * u r)
 rw [(((ih ab.le fun r => r^2*v r^2).mul k).add ((ih ab.le fun r => r*u r).mul (4*((t-s)/(b^2-a^2))))).iv ab.le fun _ => rfl,hm,←sub_le_iff_le_add] at this
 --> this : … - 4 * ((t - s) / (b ^ 2 - a ^ 2)) * ((b ^ 2 - a ^ 2) / 2 * m) ≤ k * ∫ (r : ℝ) in a..b, r ^ 2 * v r ^ 2
 refine le_trans (le_of_eq ?_) this
 --> ⊢ … = 2 * (itp a b s t b * u b) + (P * b⁻¹ - Q * b) / k - (2 * (itp a b s t a * u a) + (P * a⁻¹ - Q * a) / k) - 4 * ((t - s) / (b ^ 2 - a ^ 2)) * ((b ^ 2 - a ^ 2) / 2 * m)
 simp only [itp,P,Q]
 --> ⊢ … = 2 * ((s + (t - s) / (b ^ 2 - a ^ 2) * (b ^ 2 - a ^ 2)) * u b) + ((s ^ 2 - (t ^ 2 - s ^ 2) / (b ^ 2 - a ^ 2) * a ^ 2) * b⁻¹ - (t ^ 2 - s ^ 2) / (b ^ 2 - a ^ 2) * b) / k - (2 * ((s + (t - s) / (b ^ 2 - a ^ 2) * (a ^ 2 - a ^ 2)) * u a) + ((s ^ 2 - (t ^ 2 - s ^ 2) / (b ^ 2 - a ^ 2) * a ^ 2) * a⁻¹ - (t ^ 2 - s ^ 2) / (b ^ 2 - a ^ 2) * a) / k) - …
 rcases a0.eq_or_lt' with e|e
 --> e : a = 0
 · simp [e,z e];field_simp;/-> ⊢ 2 * t * (2 * (u b - m) * b * k - t) = t * (2 * (2 * u b * b * k + -t) - m * b * k * 4) -/ ring
 --> e : 0 < a
 · field_simp;ring
lemma cel (s t w α g h β k : ℝ) (hβ : β=α-(h-g)/((b^2-a^2)/2)) (hk : k=w/2-max β 0*CV a b) (k0 : 0<k) (z : a=0 → s=0) : 2*t*u b-2*s*u a-2*(t-s)*m-(b-a)/(a+b)/k*(s^2/a+t^2/b)-h*u b^2+g*u a^2-β*((b^2-a^2)/2)*m^2 ≤ ∫ r in a..b, w/2*(r^2*v r^2)-α*(r*u r^2)-2*itp a b g h r*u r*v r := by
 have M : 0<b^2-a^2 := by nlinarith
 have c : Continuous (itp a b g h) := by unfold itp;/-> ⊢ Continuous fun r => g + (h - g) / (b ^ 2 - a ^ 2) * (r ^ 2 - a ^ 2) -/ fun_prop
 have F := ih ab.le fun r => (α-β)*(r*u r^2)+2*itp a b g h r*u r*v r
 --> F : HI (volume.restrict (Set.Ioc a b)) (fun r => (α - β) * (r * u r ^ 2) + 2 * itp a b g h r * u r * v r) (∫ (r : ℝ) in a..b, (α - β) * (r * u r ^ 2) + 2 * itp a b g h r * u r * v r)
 rw [intervalIntegral.integral_eq_sub_of_hasDerivAt (fun x _ => ((itd a b g h x).fun_mul ((D x).fun_pow 2)).congr_deriv (by rw [hβ];norm_num;field_simp)) (by ii),show itp a b g h b=h by simp [itp,M.ne'],show itp a b g h a=g by simp [itp]] at F
 --> F : HI (volume.restrict (Set.Ioc a b)) … (h * u b ^ 2 - g * u a ^ 2)
 refine le_of_le_of_eq ?_ (((((ih ab.le fun r => r^2*v r^2).mul (w/2)).sub ((ih ab.le fun r => r*u r^2).mul β)).sub F).iv ab.le fun _ => by ring).symm
 --> ⊢ … ≤ ((w / 2 * ∫ (r : ℝ) in a..b, r ^ 2 * v r ^ 2) - β * ∫ (r : ℝ) in a..b, r * u r ^ 2) - (h * u b ^ 2 - g * u a ^ 2)
 obtain ⟨p,q⟩ := vari D cu cv a0 ab hm
 --> p : (b ^ 2 - a ^ 2) / 2 * m ^ 2 ≤ ∫ (r : ℝ) in a..b, r * u r ^ 2
 --> q : ∫ (r : ℝ) in a..b, r * u r ^ 2 ≤ (b ^ 2 - a ^ 2) / 2 * m ^ 2 + CV a b * ∫ (r : ℝ) in a..b, r ^ 2 * v r ^ 2
 have := flx D cu cv a0 ab hm s t k k0 z
 --> this : 2 * t * u b - 2 * s * u a - 2 * (t - s) * m - (b - a) / (a + b) / k * (s ^ 2 / a + t ^ 2 / b) ≤ k * ∫ (r : ℝ) in a..b, r ^ 2 * v r ^ 2
 conv_rhs at this => rw [hk]
 --> this : … ≤ (w / 2 - max β 0 * CV a b) * ∫ (r : ℝ) in a..b, r ^ 2 * v r ^ 2
 linarith [mul_le_mul_of_nonneg_left q (le_max_right β 0),mul_le_mul_of_nonneg_left p (sub_nonneg.2 (le_max_left β 0))]
end
lemma rr0 (i) : 0 ≤ rr i := by unfold rr;positivity
lemma rrm : StrictMono rr := fun i j h => by unfold rr;gcongr
lemma rrs (i) : rr i<rr (i+1) := rrm (by omega)
lemma MM0 (i) : 0<MM i := by unfold MM;/-> ⊢ 0 < (rr (i + 1) ^ 2 - rr i ^ 2) / 2 -/ nlinarith [rr0 i,rrs i]
lemma VV0 (i) : 0<VV i := div_pos (sub_pos.2 (pow_lt_pow_left₀ (rrs i) (rr0 i) (by simp))) (by simp)
def RF (A) := gg A 0=0 ∧ gg A 12800=0 ∧ ∀ i<12800, 0<ke A i ∧ ∀ l<3, 0<st (i+1) A l 10
def fx (A i) := itp (rr i) (rr (i+1)) (gg A i) (gg A (i+1))
@[fun_prop] lemma fxc (A i) : Continuous (fx A i) := by unfold fx itp;/-> ⊢ Continuous fun r => gg A i + (gg A (i + 1) - gg A i) / (rr (i + 1) ^ 2 - rr i ^ 2) * (r ^ 2 - rr i ^ 2) -/ fun_prop
lemma ray {A} (F : RF A) {u v : ℝ → ℝ} (D : ∀ x, HasDerivAt u (v x) x) (cu : Continuous u) (cv : Continuous v) (m : ℕ → ℝ) (hm : ∀ i, ∫ r in rr i..rr (i+1), r*u r=MM i*m i) : ∑ i ∈ range 12800, (kk A i*(m (i+1)-m i)^2-bb A i*MM i*m i^2) ≤ ∑ i ∈ range 12800, ∫ r in rr i..rr (i+1), ww A i/2*(r^2*v r^2)-aa A i*(r*u r^2)-2*fx A i r*u r*v r := by
 let s (i) := kk A (i-1)*(m i-m (i-1))
 let B (i) := 2*s i*u (rr i)-gg A i*u (rr i)^2-2*s i*m i+res A i*(s i^2/rr i)
 have Z : ∑ i ∈ range 12800, (B (i+1)-B i)=0 := by rw [sum_range_sub];/-> ⊢ B 12800 - B 0 = 0 -/ simp [B,s,kk,F.1,F.2.1]
 rw [←sub_nonneg,←sum_sub_distrib]
 --> ⊢ 0 ≤ ∑ x ∈ range 12800, ((∫ (r : ℝ) in rr x..rr (x + 1), ww A x / 2 * (r ^ 2 * v r ^ 2) - aa A x * (r * u r ^ 2) - 2 * fx A x r * u r * v r) - (kk A x * (m (x + 1) - m x) ^ 2 - bb A x * MM x * m x ^ 2))
 refine Z.ge.trans (sum_le_sum fun i h => ?_)
 --> i : ℕ;  h : i ∈ range 12800
 --> ⊢ B (i + 1) - B i ≤ (∫ (r : ℝ) in rr i..rr (i + 1), ww A i / 2 * (r ^ 2 * v r ^ 2) - aa A i * (r * u r ^ 2) - 2 * fx A i r * u r * v r) - (kk A i * (m (i + 1) - m i) ^ 2 - bb A i * MM i * m i ^ 2)
 have := cel D cu cv (rr0 i) (rrs i) (hm i) (s i) (s (i+1)) (ww A i) (aa A i) (gg A i) (gg A (i+1)) (bb A i) (ke A i) rfl rfl (F.2.2 i (mem_range.1 h)).1 (by simp +contextual [rr,s])
 rw [←res,←MM,←fx] at this
 --> this : 2 * s (i + 1) * u (rr (i + 1)) - 2 * s i * u (rr i) - 2 * (s (i + 1) - s i) * m i - res A i * (s i ^ 2 / rr i + s (i + 1) ^ 2 / rr (i + 1)) - gg A (i + 1) * u (rr (i + 1)) ^ 2 + gg A i * u (rr i) ^ 2 - bb A i * MM i * m i ^ 2 ≤ ∫ (r : ℝ) in rr i..rr (i + 1), ww A i / 2 * (r ^ 2 * v r ^ 2) - aa A i * (r * u r ^ 2) - 2 * fx A i r * u r * v r
 have e : 2*s (i+1)*(m (i+1)-m i)-(res A i+res A (i+1))/rr (i+1)*s (i+1)^2=kk A i*(m (i+1)-m i)^2 := by
  simp only [s,Nat.add_sub_cancel,kk];split_ifs
  --> h✝ : i + 1 < 12800
  --> ⊢ 2 * (rr (i + 1) / (res A i + res A (i + 1)) * (m (i + 1) - m i)) * (m (i + 1) - m i) - … * (rr (i + 1) / (res A i + res A (i + 1)) * (m (i + 1) - m i)) ^ 2 = rr (i + 1) / (res A i + res A (i + 1)) * (m (i + 1) - m i) ^ 2
  · rw [←inv_div (rr _)];generalize rr (i+1)/_=k
    --> k : ℝ
    --> ⊢ 2 * (k * (m (i + 1) - m i)) * (m (i + 1) - m i) - k⁻¹ * (k * (m (i + 1) - m i)) ^ 2 = k * (m (i + 1) - m i) ^ 2
    by_cases k0 : k=0
    --> k0 : k = 0
    · simp [k0]
    --> k0 : ¬k = 0
    · field_simp;/-> ⊢ (m (i + 1) - m i) ^ 2 * (2 - 1) = (m (i + 1) - m i) ^ 2 -/ ring
  --> h✝ : ¬i + 1 < 12800
  --> ⊢ 2 * (0 * (m (i + 1) - m i)) * (m (i + 1) - m i) - … * (0 * (m (i + 1) - m i)) ^ 2 = 0 * (m (i + 1) - m i) ^ 2
  · simp
 simp only [B];/-> ⊢ 2 * s (i + 1) * u (rr (i + 1)) - gg A (i + 1) * u (rr (i + 1)) ^ 2 - 2 * s (i + 1) * m (i + 1) + res A (i + 1) * (s (i + 1) ^ 2 / rr (i + 1)) - (2 * s i * u (rr i) - gg A i * u (rr i) ^ 2 - 2 * s i * m i + res A i * (s i ^ 2 / rr i)) ≤ … -/ linear_combination this-e
def QS (s : ℕ → ℝ) (m x y z : ℝ) := s 0*m^2+2*m*(s 1*x+s 2*y+s 3*z)+s 4*x^2+2*s 5*x*y+2*s 6*x*z+s 7*y^2+2*s 8*y*z+s 9*z^2
lemma rdl (i) (t s : ℕ → ℝ) (m x y z) : QS (fun c => rd i c (t c) (s c)) m x y z ≤ QS s m x y z := by
 have H (c) (x y : ℝ) : (near (t c) (s c)-s c)*(2*x*y) ≤ 0.000000001*(x^2+y^2) := by
  have : |near (t c) (s c)-s c| ≤ 0.000000001 := by unfold near;split_ifs with h;exact h.le;/-> h : ¬|t c - s c| < 1e-9  ⊢ |s c - s c| ≤ 1e-9 -/ norm_num
  rw [abs_le] at this
  --> this : -1e-9 ≤ near (t c) (s c) - s c ∧ near (t c) (s c) - s c ≤ 1e-9
  linarith [mul_le_mul_of_nonneg_left this.1 (sq_nonneg (x-y)),mul_le_mul_of_nonneg_left this.2 (sq_nonneg (x+y))]
 by_cases h : i%32=0 <;> simp [QS,rd,h]
 --> h : i % 32 = 0  ⊢ (long)
 linarith [H 0 m m,H 1 m x,H 2 m y,H 3 m z,H 4 x x,H 5 x y,H 6 x z,H 7 y y,H 8 y z,H 9 z z]
lemma stl (s : ℕ → ℝ) (d k a b c m n x y z : ℝ) (h : 0<step 10 (s 0) (s 1) (s 2) (s 3) (s 4) (s 5) (s 6) (s 7) (s 8) (s 9) d k a b c) : QS (fun e => step e (s 0) (s 1) (s 2) (s 3) (s 4) (s 5) (s 6) (s 7) (s 8) (s 9) d k a b c) n x y z ≤ QS s m (x+a*m) (y+b*m) (z+c*m)+(k*(n-m)^2+d*m^2) := by
 simp [QS,step] at h ⊢
 --> h : 0 < s 0 + (s 1 + (s 1 + s 4 * a + s 5 * b + s 6 * c)) * a + (s 2 + (s 2 + s 5 * a + s 7 * b + s 8 * c)) * b + (s 3 + (s 3 + s 6 * a + s 8 * b + s 9 * c)) * c + d + k
 --> ⊢ (long)
 generalize e : s 0+_+_+_+d=E at h ⊢
 --> E : ℝ
 --> e : s 0 + (s 1 + (s 1 + s 4 * a + s 5 * b + s 6 * c)) * a + (s 2 + (s 2 + s 5 * a + s 7 * b + s 8 * c)) * b + (s 3 + (s 3 + s 6 * a + s 8 * b + s 9 * c)) * c + d = E
 --> h : 0 < E + k  ⊢ (long)
 obtain ⟨D,rfl⟩ : ∃ D, E=D-k := ⟨E+k,by ring⟩
 rw [sub_add_cancel] at h ⊢
 --> h : 0 < D  ⊢ (long)
 have p : 0 ≤ (D*m-k*n+(s 1+s 4*a+s 5*b+s 6*c)*x+(s 2+s 5*a+s 7*b+s 8*c)*y+(s 3+s 6*a+s 8*b+s 9*c)*z)^2/D := by positivity
 rw [←sub_nonneg,eq_sub_of_add_eq' e];refine p.trans_eq ?_;field_simp;ring
lemma ric0 (A l n) (h : ∀ i<n, 0<st (i+1) A l 10) (m : ℕ → ℝ) (x y z) : QS (st n A l) (m n) x y z ≤ ∑ i ∈ range n, (kk A i*(m (i+1)-m i)^2+dg A l i*m i^2)+(x+∑ i ∈ range n, gam A l 0 i*m i)^2+(y+∑ i ∈ range n, gam A l 1 i*m i)^2+(z+∑ i ∈ range n, gam A l 2 i*m i)^2 := by
 induction n generalizing x y z with
 --> h : ∀ i < 0, 0 < st (i + 1) A l 10
 --> ⊢ QS (st 0 A l) (m 0) x y z ≤ ∑ i ∈ range 0, … + (x + ∑ i ∈ range 0, gam A l 0 i * m i) ^ 2 + (y + ∑ i ∈ range 0, gam A l 1 i * m i) ^ 2 + (z + ∑ i ∈ range 0, gam A l 2 i * m i) ^ 2
 | zero => have e (c) := (st.eq_1 0 A l c).trans (if_pos rfl);/-> e : ∀ (c : ℕ), st 0 A l c = ↑(if c = 4 ∨ c = 7 ∨ c = 9 then 1 else 0) -/ simp [QS,e]
 | succ n H =>
  --> H : (∀ i < n, 0 < st (i + 1) A l 10) → ∀ (x y z : ℝ), QS (st n A l) (m n) x y z ≤ ∑ i ∈ range n, (kk A i * (m (i + 1) - m i) ^ 2 + dg A l i * m i ^ 2) + (x + ∑ i ∈ range n, gam A l 0 i * m i) ^ 2 + (y + ∑ i ∈ range n, gam A l 1 i * m i) ^ 2 + (z + ∑ i ∈ range n, gam A l 2 i * m i) ^ 2
  --> h : ∀ i < n + 1, 0 < st (i + 1) A l 10
  --> ⊢ QS (st (n + 1) A l) (m (n + 1)) x y z ≤ ∑ i ∈ range (n + 1), … + (x + ∑ i ∈ range (n + 1), gam A l 0 i * m i) ^ 2 + (y + ∑ i ∈ range (n + 1), gam A l 1 i * m i) ^ 2 + (z + ∑ i ∈ range (n + 1), gam A l 2 i * m i) ^ 2
  have e (c) := (st.eq_1 (n+1) A l c).trans (if_neg (by omega))
  --> e : ∀ (c : ℕ), st (n + 1) A l c = rd (n + 1) c (ck A l ((n + 1) / 32) c) (step c (st (n + 1 - 1) A l 0) (st (n + 1 - 1) A l 1) (st (n + 1 - 1) A l 2) (st (n + 1 - 1) A l 3) (st (n + 1 - 1) A l 4) (st (n + 1 - 1) A l 5) (st (n + 1 - 1) A l 6) (st (n + 1 - 1) A l 7) (st (n + 1 - 1) A l 8) (st (n + 1 - 1) A l 9) (dg A l (n + 1 - 1)) (kk A (n + 1 - 1)) (gam A l 0 (n + 1 - 1)) (gam A l 1 (n + 1 - 1)) (gam A l 2 (n + 1 - 1)))
  simp only [Nat.add_sub_cancel] at e
  --> e : ∀ (c : ℕ), st (n + 1) A l c = rd (n + 1) c (ck A l ((n + 1) / 32) c) (step c (st n A l 0) (st n A l 1) (st n A l 2) (st n A l 3) (st n A l 4) (st n A l 5) (st n A l 6) (st n A l 7) (st n A l 8) (st n A l 9) (dg A l n) (kk A n) (gam A l 0 n) (gam A l 1 n) (gam A l 2 n))
  have p := h n (by omega)
  --> p : 0 < st (n + 1) A l 10
  rw [e,rd,if_neg (by omega)] at p
  --> p : 0 < step 10 (st n A l 0) (st n A l 1) (st n A l 2) (st n A l 3) (st n A l 4) (st n A l 5) (st n A l 6) (st n A l 7) (st n A l 8) (st n A l 9) (dg A l n) (kk A n) (gam A l 0 n) (gam A l 1 n) (gam A l 2 n)
  rw [show st (n+1) A l=_ from funext e]
  --> ⊢ QS (fun x => rd (n + 1) x (ck A l ((n + 1) / 32) x) (step x (st n A l 0) (st n A l 1) (st n A l 2) (st n A l 3) (st n A l 4) (st n A l 5) (st n A l 6) (st n A l 7) (st n A l 8) (st n A l 9) (dg A l n) (kk A n) (gam A l 0 n) (gam A l 1 n) (gam A l 2 n))) (m (n + 1)) x y z ≤ …
  refine (rdl ..).trans ((stl (st n A l) _ _ _ _ _ (m n) _ _ _ _ p).trans ?_)
  --> ⊢ QS (st n A l) (m n) (x + gam A l 0 n * m n) (y + gam A l 1 n * m n) (z + gam A l 2 n * m n) + (kk A n * (m (n + 1) - m n) ^ 2 + dg A l n * m n ^ 2) ≤ …
  grw [H fun i k => h i (by omega)]
  --> ⊢ ∑ i ∈ range n, … + (x + gam A l 0 n * m n + ∑ i ∈ range n, gam A l 0 i * m i) ^ 2 + (y + gam A l 1 n * m n + ∑ i ∈ range n, gam A l 1 i * m i) ^ 2 + (z + gam A l 2 n * m n + ∑ i ∈ range n, gam A l 2 i * m i) ^ 2 + (kk A n * (m (n + 1) - m n) ^ 2 + dg A l n * m n ^ 2) ≤ ∑ i ∈ range (n + 1), (kk A i * (m (i + 1) - m i) ^ 2 + dg A l i * m i ^ 2) + … + … + …
  simp only [sum_range_succ];apply le_of_eq;/-> ⊢ … = ∑ i ∈ range n, … + (kk A n * (m (n + 1) - m n) ^ 2 + dg A l n * m n ^ 2) + (x + (∑ i ∈ range n, gam A l 0 i * m i + gam A l 0 n * m n)) ^ 2 + (y + (∑ i ∈ range n, gam A l 1 i * m i + gam A l 1 n * m n)) ^ 2 + (z + (∑ i ∈ range n, gam A l 2 i * m i + gam A l 2 n * m n)) ^ 2 -/ ring
lemma ric {A} (F : RF A) (l) (h : l<3) (m : ℕ → ℝ) : 0 ≤ ∑ i ∈ range 12800, (kk A i*(m (i+1)-m i)^2+dg A l i*m i^2)+∑ k ∈ range 3, (∑ i ∈ range 12800, gam A l k i*m i)^2 := by
 have p := fun i k => (F.2.2 i k).2 l h
 --> p : ∀ i < 12800, 0 < st (i + 1) A l 10
 have z (i) (h : ¬i+1<12800) : kk A i=0 := if_neg h
 generalize 12800=n at p z ⊢
 --> n : ℕ;  p : ∀ i < n, 0 < st (i + 1) A l 10;  z : ∀ (i : ℕ), ¬i + 1 < n → kk A i = 0
 --> ⊢ 0 ≤ ∑ i ∈ range n, … + ∑ k ∈ range 3, (∑ i ∈ range n, gam A l k i * m i) ^ 2
 have := ric0 A l n p (fun i => if i<n then m i else 0) 0 0 0
 --> this : QS (st n A l) (if n < n then m n else 0) 0 0 0 ≤ ∑ i ∈ range n, (kk A i * ((if i + 1 < n then m (i + 1) else 0) - if i < n then m i else 0) ^ 2 + dg A l i * (if i < n then m i else 0) ^ 2) + (0 + ∑ i ∈ range n, gam A l 0 i * if i < n then m i else 0) ^ 2 + (0 + ∑ i ∈ range n, gam A l 1 i * if i < n then m i else 0) ^ 2 + (0 + ∑ i ∈ range n, gam A l 2 i * if i < n then m i else 0) ^ 2
 refine le_trans (by simp [QS]) (this.trans_eq ?_)
 --> ⊢ ∑ i ∈ range n, (kk A i * ((if i + 1 < n then m (i + 1) else 0) - if i < n then m i else 0) ^ 2 + dg A l i * (if i < n then m i else 0) ^ 2) + (0 + ∑ i ∈ range n, gam A l 0 i * if i < n then m i else 0) ^ 2 + (0 + ∑ i ∈ range n, gam A l 1 i * if i < n then m i else 0) ^ 2 + (0 + ∑ i ∈ range n, gam A l 2 i * if i < n then m i else 0) ^ 2 = …
 simp only [sum_range_succ,sum_range_zero,zero_add,←add_assoc]
 --> ⊢ … + (∑ i ∈ range n, …) ^ 2 + (∑ i ∈ range n, …) ^ 2 + (∑ i ∈ range n, …) ^ 2 = … + (∑ i ∈ range n, gam A l 0 i * m i) ^ 2 + (∑ i ∈ range n, gam A l 1 i * m i) ^ 2 + (∑ i ∈ range n, gam A l 2 i * m i) ^ 2
 have e (k) : ∑ i ∈ range n, gam A l k i*(if i<n then m i else 0)=∑ i ∈ range n, gam A l k i*m i := sum_congr rfl fun i h => by rw [if_pos (mem_range.1 h)]
 rw [e,e,e];congr 3;refine sum_congr rfl fun i h => ?_
 --> i : ℕ;  h : i ∈ range n  ⊢ … + … = kk A i * (m (i + 1) - m i) ^ 2 + dg A l i * m i ^ 2
 rw [if_pos (mem_range.1 h)];split_ifs with k;rfl;/-> k : ¬i + 1 < n  ⊢ kk A i * (0 - m i) ^ 2 + dg A l i * m i ^ 2 = kk A i * (m (i + 1) - m i) ^ 2 + dg A l i * m i ^ 2 -/ simp [z i k]
def ix (x : Space) : ℕ := ⌊‖x‖*4000⌋₊
lemma ixe (x i) : ‖x‖ ∈ Set.Ico (rr i) (rr (i+1)) ↔ ix x=i := by
 rw [ix,Nat.floor_eq_iff (by positivity)];/-> ⊢ ‖x‖ ∈ Set.Ico (rr i) (rr (i + 1)) ↔ ↑i ≤ ‖x‖ * 4000 ∧ ‖x‖ * 4000 < ↑i + 1 -/ simp [rr,div_le_iff₀,lt_div_iff₀]
lemma shells (n) (F : ℕ → Space → ℝ) (K : ℕ → Sp → ℝ → ℝ) (h : ∀ i, Continuous fun p : Sp×ℝ => K i p.1 p.2) (e : ∀ i ω r, 0<r → r^2*F i (r•ω.1)=K i ω r) : HI volume (fun x => if ix x<n then F (ix x) x else 0) (∑ i ∈ range n, ∫ ω, (∫ r in rr i..rr (i+1), K i ω r) ∂ms) :=
 (HI.sum _ fun i _ => shell (F i) (K i) (h i) (rr0 i) (rrs i).le fun ω r p _ => e i ω r p).to (fun x => by simp only [ixe];simp) rfl
def mn (f : Space → ℝ) (c : Continuous f) (i : ℕ) : CS := ⟨fun ω => (MM i)⁻¹*∫ r in rr i..rr (i+1), r*f (r•ω.1),by fun_prop⟩
lemma mne (f c ω i) : ∫ r in rr i..rr (i+1), r*f (r•(ω:Sp).1)=MM i*mn f c i ω := by simp [mn,(MM0 i).ne']
@[fun_prop] lemma Lfc {f} (h : ContDiff ℝ 1 f) (k) : Continuous (Lf f k) := by have := pdc h;unfold Lf;/-> this : ∀ (k : Fin 3), Continuous (pd f k)  ⊢ Continuous fun x => x.ofLp (k + 1) * pd f (k + 2) x - x.ofLp (k + 2) * pd f (k + 1) x -/ fun_prop
lemma mnw {f} (h : ContDiff ℝ 1 f) (i) : Wk (mn f h.continuous i) fun k => mn (Lf f k) (Lfc h k) i := by
 have S (f c) (p : CS) : II (mn f c i*p)=(MM i)⁻¹*∫ r in Set.Ioc (rr i) (rr (i+1)), r*∫ ω, f (r•ω.1)*p ω ∂ms := by
  have := integral_integral_swap (f:=fun (ω : Sp) r => r*f (r•ω.1)*p ω) (ci2 (K:=fun ω r => r*f (r•ω.1)*p ω) (by fun_prop) (rr i) (rr (i+1)))
  --> this : ∫ (x : ↑Sp), ∫ (y : ℝ) in Set.Ioc (rr i) (rr (i + 1)), y * f (y • ↑x) * p x ∂volume ∂ms = ∫ (y : ℝ) in Set.Ioc (rr i) (rr (i + 1)), ∫ (x : ↑Sp), y * f (y • ↑x) * p x ∂ms ∂volume
  simp only [integral_mul_const] at this
  --> this : ∫ (x : ↑Sp), (∫ (a : ℝ) in Set.Ioc (rr i) (rr (i + 1)), a * f (a • ↑x) ∂volume) * p x ∂ms = …
  rw [←(IIh _).2];/-> ⊢ ∫ (x : ↑Sp), (mn f c i * p) x ∂ms = … -/ simp [mn,mul_assoc,integral_const_mul,intervalIntegral.integral_of_le (rrs i).le,this]
 intro k p
 --> k : Fin 3;  p : Po  ⊢ II ((fun k => mn (Lf f k) ⋯ i) k * ev p) = -II (mn f ⋯ i * ev ((LL k) p))
 rw [S,S,←mul_neg,←integral_neg];congr 2;ext r
 --> r : ℝ
 --> ⊢ r * ∫ (ω : ↑Sp), Lf f k (r • ↑ω) * (ev p) ω ∂ms = -(r * ∫ (ω : ↑Sp), f (r • ↑ω) * (ev ((LL k) p)) ω ∂ms)
 have := ibp (f:=fun x => f (r•x)) (by fun_prop) k p
 --> this : ∫ (ω : ↑Sp), Lf (fun x => f (r • x)) k ↑ω * (ev p) ω + f (r • ↑ω) * (ev ((LL k) p)) ω ∂ms = 0
 have e (x) : Lf (fun x => f (r•x)) k x=Lf f k (r•x) := by simp [Lf,pd,fderiv_comp_smul];/-> ⊢ x.ofLp (k + 1) * (r * (fderiv ℝ f (r • x)) (EuclideanSpace.single (k + 2) 1)) - x.ofLp (k + 2) * (r * (fderiv ℝ f (r • x)) (EuclideanSpace.single (k + 1) 1)) = r * x.ofLp (k + 1) * (fderiv ℝ f (r • x)) (EuclideanSpace.single (k + 2) 1) - r * x.ofLp (k + 2) * (fderiv ℝ f (r • x)) (EuclideanSpace.single (k + 1) 1) -/ ring
 have c := h.continuous
 --> c : Continuous f
 have d := Lfc h k
 --> d : Continuous (Lf f k)
 simp only [e] at this
 --> this : ∫ (ω : ↑Sp), Lf f k (r • ↑ω) * (ev p) ω + f (r • ↑ω) * (ev ((LL k) p)) ω ∂ms = 0
 rw [integral_add (ci (by fun_prop)) (ci (by fun_prop))] at this
 --> this : ∫ (a : ↑Sp), Lf f k (r • ↑a) * (ev p) a ∂ms + ∫ (a : ↑Sp), f (r • ↑a) * (ev ((LL k) p)) a ∂ms = 0
 linear_combination r*this
lemma sph {A} (F : RF A) (m : ℕ → CS) (g : ℕ → Fin 3 → CS) (W : ∀ i, Wk (m i) (g i)) (w : ∀ i<12800, 0 ≤ ang A i) : 0 ≤ ∑ i ∈ range 12800, (kk A i*II ((m (i+1)-m i)*(m (i+1)-m i))-bb A i*MM i*II (m i*m i)+ang A i*∑ k, II (g i k*g i k))+∑ a : Fin 4, ∑ k ∈ range 3, (∑ i ∈ range 12800, gam A (min a.val 1) k i*co (m i) a)^2 := by
 have R := ric F
 --> R : ∀ l < 3, ∀ (m : ℕ → ℝ), 0 ≤ ∑ i ∈ range 12800, (kk A i * (m (i + 1) - m i) ^ 2 + dg A l i * m i ^ 2) + ∑ k ∈ range 3, (∑ i ∈ range 12800, gam A l k i * m i) ^ 2
 generalize 12800=n at R w ⊢
 --> n : ℕ
 --> R : ∀ l < 3, ∀ (m : ℕ → ℝ), 0 ≤ ∑ i ∈ range n, … + ∑ k ∈ range 3, (∑ i ∈ range n, gam A l k i * m i) ^ 2
 --> w : ∀ i < n, 0 ≤ ang A i
 --> ⊢ 0 ≤ ∑ i ∈ range n, … + ∑ a, ∑ k ∈ range 3, (∑ i ∈ range n, gam A (min (↑a) 1) k i * co (m i) a) ^ 2
 have h1 := sum_nonneg fun (a : Fin 4) (_ : a ∈ univ) => R (min a.val 1) (by omega) fun i => co (m i) a
 --> h1 : 0 ≤ ∑ i, (∑ i_1 ∈ range n, (kk A i_1 * (co (m (i_1 + 1)) i - co (m i_1) i) ^ 2 + dg A (min (↑i) 1) i_1 * co (m i_1) i ^ 2) + ∑ k ∈ range 3, (∑ i_1 ∈ range n, gam A (min (↑i) 1) k i_1 * co (m i_1) i) ^ 2)
 have h2 := (HI.sum (range n) fun i _ => ((IIh ((pp (m (i+1))-pp (m i))*(pp (m (i+1))-pp (m i)))).mul (kk A i)).add ((IIh (pp (m i)*pp (m i))).mul (dg A 2 i))).nn fun ω => by simpa [gam,sq] using R 2 (by omega) fun i => pp (m i) ω
 --> h2 : 0 ≤ ∑ i ∈ range n, (kk A i * II ((pp (m (i + 1)) - pp (m i)) * (pp (m (i + 1)) - pp (m i))) + dg A 2 i * II (pp (m i) * pp (m i)))
 rw [sum_add_distrib,sum_comm] at h1
 --> h1 : 0 ≤ ∑ y ∈ range n, ∑ x, (kk A y * (co (m (y + 1)) x - co (m y) x) ^ 2 + dg A (min (↑x) 1) y * co (m y) x ^ 2) + ∑ x, ∑ k ∈ range 3, (∑ i ∈ range n, gam A (min (↑x) 1) k i * co (m i) x) ^ 2
 refine (add_nonneg h2 h1).trans ?_
 --> ⊢ ∑ i ∈ range n, (kk A i * II ((pp (m (i + 1)) - pp (m i)) * (pp (m (i + 1)) - pp (m i))) + dg A 2 i * II (pp (m i) * pp (m i))) + (∑ y ∈ range n, ∑ x, (kk A y * (co (m (y + 1)) x - co (m y) x) ^ 2 + dg A (min (↑x) 1) y * co (m y) x ^ 2) + ∑ x, ∑ k ∈ range 3, (∑ i ∈ range n, gam A (min (↑x) 1) k i * co (m i) x) ^ 2) ≤ …
 rw [←add_assoc,←sum_add_distrib,add_le_add_iff_right]
 --> ⊢ ∑ x ∈ range n, (kk A x * II ((pp (m (x + 1)) - pp (m x)) * (pp (m (x + 1)) - pp (m x))) + dg A 2 x * II (pp (m x) * pp (m x)) + ∑ x_1, (kk A x * (co (m (x + 1)) x_1 - co (m x) x_1) ^ 2 + dg A (min (↑x_1) 1) x * co (m x) x_1 ^ 2)) ≤ …
 refine sum_le_sum fun i h => ?_
 --> i : ℕ;  h : i ∈ range n
 --> ⊢ kk A i * II ((pp (m (i + 1)) - pp (m i)) * (pp (m (i + 1)) - pp (m i))) + dg A 2 i * II (pp (m i) * pp (m i)) + ∑ x, (kk A i * (co (m (i + 1)) x - co (m i) x) ^ 2 + dg A (min (↑x) 1) i * co (m i) x ^ 2) ≤ … + ang A i * ∑ k, II (g i k * g i k)
 have := mul_le_mul_of_nonneg_left (gap2 (W i)) (w i (mem_range.1 h))
 --> this : ang A i * (∑ a, la a * (co (m i) a * co (m i) a) + 6 * II (pp (m i) * pp (m i))) ≤ ang A i * ∑ k, II (g i k * g i k)
 have c (f g a) : co (f-g) a=co f a-co g a := by simp [co,sub_mul]
 have p (f g) : pp (f-g)=pp f-pp g := by simp only [pp,pj,c,sub_smul,sum_sub_distrib,map_sub];/-> ⊢ f - g - (ev (∑ x, co f x • yp x) - ev (∑ x, co g x • yp x)) = f - ev (∑ a, co f a • yp a) - (g - ev (∑ a, co g a • yp a)) -/ ring
 rw [pyth (m (i+1)-m i),pyth (m i),p]
 --> ⊢ … ≤ kk A i * (∑ a, co (m (i + 1) - m i) a * co (m (i + 1) - m i) a + II ((pp (m (i + 1)) - pp (m i)) * (pp (m (i + 1)) - pp (m i)))) - bb A i * MM i * (∑ a, co (m i) a * co (m i) a + II (pp (m i) * pp (m i))) + ang A i * ∑ k, II (g i k * g i k)
 simp [c,Fin.sum_univ_four,la,dg] at this ⊢
 --> this : ang A i * (2 * (co (m i) 1 * co (m i) 1) + 2 * (co (m i) 2 * co (m i) 2) + 2 * (co (m i) 3 * co (m i) 3) + 6 * II (pp (m i) * pp (m i))) ≤ ang A i * ∑ k, II (g i k * g i k)
 --> ⊢ (long)
 linarith
def Gf (A : ℕ) (a : Fin 4) (k : ℕ) (x : Space) := if ix x<12800 then gam A (min a.val 1) k (ix x)/MM (ix x)*pf (yp a) (‖x‖⁻¹•x)/‖x‖ else 0
lemma pfe (p) (ω : Sp) {r : ℝ} (h : 0<r) : pf p (r⁻¹•r•ω.1)=ev p ω := by rw [inv_smul_smul₀ h.ne',eva,pf]
lemma Gf1 (A a k f c) : HI volume (fun x => Gf A a k x*f x) (∑ i ∈ range 12800, gam A (min a.val 1) k i*co (mn f c i) a) := by
 refine (shells 12800 (fun i x => gam A (min a.val 1) k i/MM i*pf (yp a) (‖x‖⁻¹•x)/‖x‖*f x) (fun i ω r => gam A (min a.val 1) k i*((MM i)⁻¹*(r*f (r•ω.1))*ev (yp a) ω)) (fun i => by fun_prop) fun i ω r h => ?_).to (fun x => by simp [Gf]) (sum_congr rfl fun i _ => ?_)
 --> i : ℕ;  ω : ↑Sp;  r : ℝ;  h : 0 < r
 --> ⊢ r ^ 2 * (gam A (min (↑a) 1) k i / MM i * pf (yp a) (‖r • ↑ω‖⁻¹ • r • ↑ω) / ‖r • ↑ω‖ * f (r • ↑ω)) = gam A (min (↑a) 1) k i * ((MM i)⁻¹ * (r * f (r • ↑ω)) * (ev (yp a)) ω)
 · rw [spn ω h,pfe _ _ h];/-> ⊢ r ^ 2 * (gam A (min (↑a) 1) k i / MM i * (ev (yp a)) ω / r * f (r • ↑ω)) = … -/ field_simp
 --> i : ℕ;  x✝ : i ∈ range 12800
 --> ⊢ ∫ (ω : ↑Sp), ∫ (r : ℝ) in rr i..rr (i + 1), gam A (min (↑a) 1) k i * ((MM i)⁻¹ * (r * f (r • ↑ω)) * (ev (yp a)) ω) ∂ms = …
 · simp only [intervalIntegral.integral_const_mul,intervalIntegral.integral_mul_const,integral_const_mul];/-> ⊢ gam A (min (↑a) 1) k i * ∫ (a_1 : ↑Sp), ((MM i)⁻¹ * ∫ (x : ℝ) in rr i..rr (i + 1), x * f (x • ↑a_1)) * (ev (yp a)) a_1 ∂ms = … -/ rfl
lemma Gf2 (A a k) : HI volume (fun x => Gf A a k x^2) (trc A (min a.val 1) k) := by
 unfold trc
 --> ⊢ HI volume (fun x => Gf A a k x ^ 2) (∑ i ∈ range 12800, (gam A (min (↑a) 1) k i / MM i) ^ 2 / 4000)
 refine (shells 12800 (fun i x => (gam A (min a.val 1) k i/MM i*pf (yp a) (‖x‖⁻¹•x)/‖x‖)^2) (fun i ω r => (gam A (min a.val 1) k i/MM i)^2*(ev (yp a)*ev (yp a)) ω) (fun i => by fun_prop) fun i ω r h => ?_).to (fun x => by simp [Gf]) (sum_congr rfl fun i _ => ?_)
 --> i : ℕ;  ω : ↑Sp;  r : ℝ;  h : 0 < r
 --> ⊢ r ^ 2 * (gam A (min (↑a) 1) k i / MM i * pf (yp a) (‖r • ↑ω‖⁻¹ • r • ↑ω) / ‖r • ↑ω‖) ^ 2 = (gam A (min (↑a) 1) k i / MM i) ^ 2 * (ev (yp a) * ev (yp a)) ω
 · rw [spn ω h,pfe _ _ h,ContinuousMap.mul_apply];/-> ⊢ r ^ 2 * (gam A (min (↑a) 1) k i / MM i * (ev (yp a)) ω / r) ^ 2 = (gam A (min (↑a) 1) k i / MM i) ^ 2 * ((ev (yp a)) ω * (ev (yp a)) ω) -/ field_simp
 --> i : ℕ;  x✝ : i ∈ range 12800
 --> ⊢ ∫ (ω : ↑Sp), ∫ (r : ℝ) in rr i..rr (i + 1), (gam A (min (↑a) 1) k i / MM i) ^ 2 * (ev (yp a) * ev (yp a)) ω ∂ms = …
 · simp only [intervalIntegral.integral_const,smul_eq_mul,integral_const_mul,(IIh _).2,ypo,if_true,rr];push_cast;/-> ⊢ ((↑i + 1) / 4000 - ↑i / 4000) * ((gam A (min (↑a) 1) k i / MM i) ^ 2 * 1) = … -/ ring
def wx (A) (x : Space) := if ix x<12800 then ww A (ix x) else 0
def ax (A) (x : Space) := if ix x<12800 then aa A (ix x)/‖x‖ else 0
def Fx (A) (x : Space) := if ix x<12800 then fx A (ix x) ‖x‖/‖x‖^3 else 0
def dns (A) (x : Space) (u : ℝ) (v : Fin 3 → ℝ) := wx A x*((∑ k, v k^2)/2)-ax A x*u^2-2*u*(Fx A x*∑ k, x k*v k)
lemma atom {A} (F : RF A) {f} (h : ContDiff ℝ 1 f) : ∃ e, HI volume (fun x => dns A x (f x) fun k => pd f k x) e ∧ 0 ≤ e+∑ a, ∑ k ∈ range 3, (∫ x, Gf A a k x*f x)^2 := by
 have c := h.continuous
 --> c : Continuous f
 have cp := pdc h
 --> cp : ∀ (k : Fin 3), Continuous (pd f k)
 have cL := Lfc h
 --> cL : ∀ (k : Fin 3), Continuous (Lf f k)
 have w (i) (p : i<12800) : 0 ≤ ww A i/2 := by
  have := (F.2.2 i p).1
  --> this : 0 < ke A i
  refine le_trans ?_ (sub_pos.1 this).le
  --> ⊢ 0 ≤ max (bb A i) 0 * CV (rr i) (rr (i + 1))
  unfold CV rr;/-> ⊢ 0 ≤ max (bb A i) 0 * (((↑(i + 1) / 4000) ^ 2 - ((↑i / 4000 + ↑(i + 1) / 4000) / 2) ^ 2) ^ 2 / ((↑i / 4000 + ↑(i + 1) / 4000) / 2) ^ 3) -/ positivity
 let v (ω : Sp) (r : ℝ) := ∑ k, ω.1 k*pd f k (r•ω.1)
 let K1 (i) (ω : Sp) (r : ℝ) := ww A i/2*(r^2*v ω r^2)-aa A i*(r*f (r•ω.1)^2)-2*fx A i r*f (r•ω.1)*v ω r
 let K (i) (ω : Sp) (r : ℝ) := K1 i ω r+ww A i/2*∑ k, Lf f k (r•ω.1)^2
 have cK (i) : Continuous fun p : Sp×ℝ => K i p.1 p.2 := by simp only [K,K1,v];/-> ⊢ Continuous fun p => ww A i / 2 * (p.2 ^ 2 * (∑ x, (↑p.1).ofLp x * pd f x (p.2 • ↑p.1)) ^ 2) - aa A i * (p.2 * f (p.2 • ↑p.1) ^ 2) - 2 * fx A i p.2 * f (p.2 • ↑p.1) * ∑ x, (↑p.1).ofLp x * pd f x (p.2 • ↑p.1) + ww A i / 2 * ∑ x, Lf f x (p.2 • ↑p.1) ^ 2 -/ fun_prop
 refine ⟨_,(shells 12800 (fun i x => ww A i*((∑ k, pd f k x^2)/2)-aa A i/‖x‖*f x^2-2*f x*(fx A i ‖x‖/‖x‖^3*∑ k, x k*pd f k x)) K cK fun i ω r p => ?_).to (fun x => ?_) rfl,?_⟩
 --> i : ℕ;  ω : ↑Sp;  r : ℝ;  p : 0 < r
 --> ⊢ r ^ 2 * (ww A i * ((∑ k, pd f k (r • ↑ω) ^ 2) / 2) - aa A i / ‖r • ↑ω‖ * f (r • ↑ω) ^ 2 - 2 * f (r • ↑ω) * (fx A i ‖r • ↑ω‖ / ‖r • ↑ω‖ ^ 3 * ∑ k, (r • ↑ω).ofLp k * pd f k (r • ↑ω))) = K i ω r
 · have : ∑ k, Lf f k (r•ω.1)^2=r^2*((ω.1 0^2+ω.1 1^2+ω.1 2^2)*∑ k, pd f k (r•ω.1)^2-v ω r^2) := by simp [Lf,v,Fin.sum_univ_three];/-> ⊢ (r * (↑ω).ofLp 1 * pd f 2 (r • ↑ω) - r * (↑ω).ofLp 2 * pd f 1 (r • ↑ω)) ^ 2 + (r * (↑ω).ofLp 2 * pd f 0 (r • ↑ω) - r * (↑ω).ofLp 0 * pd f 2 (r • ↑ω)) ^ 2 + (r * (↑ω).ofLp 0 * pd f 1 (r • ↑ω) - r * (↑ω).ofLp 1 * pd f 0 (r • ↑ω)) ^ 2 = r ^ 2 * (… * (pd f 0 (r • ↑ω) ^ 2 + pd f 1 (r • ↑ω) ^ 2 + pd f 2 (r • ↑ω) ^ 2) - ((↑ω).ofLp 0 * pd f 0 (r • ↑ω) + (↑ω).ofLp 1 * pd f 1 (r • ↑ω) + (↑ω).ofLp 2 * pd f 2 (r • ↑ω)) ^ 2) -/ ring
   simp only [K,K1,this,sp1,spn ω p];simp [v,Fin.sum_univ_three];field_simp;ring
 --> x : Space
 --> ⊢ (if ix x < 12800 then ww A (ix x) * ((∑ k, pd f k x ^ 2) / 2) - aa A (ix x) / ‖x‖ * f x ^ 2 - 2 * f x * (fx A (ix x) ‖x‖ / ‖x‖ ^ 3 * ∑ k, x.ofLp k * pd f k x) else 0) = dns A x (f x) fun k => pd f k x
 · unfold dns wx ax Fx;/-> ⊢ … = (if ix x < 12800 then ww A (ix x) else 0) * ((∑ k, (fun k => pd f k x) k ^ 2) / 2) - (if ix x < 12800 then aa A (ix x) / ‖x‖ else 0) * f x ^ 2 - 2 * f x * ((if ix x < 12800 then fx A (ix x) ‖x‖ / ‖x‖ ^ 3 else 0) * ∑ k, x.ofLp k * (fun k => pd f k x) k) -/ split_ifs <;> simp
 --> ⊢ 0 ≤ ∑ i ∈ range 12800, ∫ (ω : ↑Sp), ∫ (r : ℝ) in rr i..rr (i + 1), K i ω r ∂ms + …
 simp only [(Gf1 A _ _ f c).2]
 --> ⊢ 0 ≤ … + ∑ x, ∑ x_1 ∈ range 3, (∑ i ∈ range 12800, gam A (min (↑x) 1) x_1 i * co (mn f c i) x) ^ 2
 have S := sph F _ _ (mnw h) fun i p => mul_nonneg (w i p) (div_nonneg (sq_nonneg _) (VV0 i).le)
 --> S : 0 ≤ ∑ i ∈ range 12800, (kk A i * II ((mn f ⋯ (i + 1) - mn f ⋯ i) * (mn f ⋯ (i + 1) - mn f ⋯ i)) - bb A i * MM i * II (mn f ⋯ i * mn f ⋯ i) + ang A i * ∑ k, II (mn (Lf f k) ⋯ i * mn (Lf f k) ⋯ i)) + ∑ a, ∑ k ∈ range 3, (∑ i ∈ range 12800, gam A (min (↑a) 1) k i * co (mn f ⋯ i) a) ^ 2
 have R (ω : Sp) := ray F (u:=fun r => f (r•ω.1)) (v:=v ω) (fun r => by
  --> ω : ↑Sp;  r : ℝ  ⊢ HasDerivAt (fun r => f (r • ↑ω)) (v ω r) r
  refine ((h.differentiable (by simp) _).hasFDerivAt.comp_hasDerivAt r ((hasDerivAt_id' r).smul_const ω.1)).congr_deriv ?_
  --> ⊢ (fderiv ℝ f (r • ↑ω)) (1 • ↑ω) = v ω r
  have : (1:ℝ)•ω.1=∑ k, ω.1 k•EuclideanSpace.single k (1:ℝ) := by ext k;/-> k : Fin 3  ⊢ (1 • ↑ω).ofLp k = (∑ k, (↑ω).ofLp k • EuclideanSpace.single k 1).ofLp k -/ fin_cases k <;> simp [Fin.sum_univ_three]
  rw [this,map_sum];simp only [map_smul];rfl) (by fun_prop) (by simp only [v];fun_prop) _ (mne f c ω)
 --> R : ∀ (ω : ↑Sp), ∑ i ∈ range 12800, (kk A i * ((mn f c (i + 1)) ω - (mn f c i) ω) ^ 2 - bb A i * MM i * (mn f c i) ω ^ 2) ≤ ∑ i ∈ range 12800, ∫ (r : ℝ) in rr i..rr (i + 1), ww A i / 2 * (r ^ 2 * v ω r ^ 2) - aa A i * (r * f (r • ↑ω) ^ 2) - 2 * fx A i r * f (r • ↑ω) * v ω r
 generalize 12800=n at S R w ⊢
 --> n : ℕ;  S : 0 ≤ ∑ i ∈ range n, … + ∑ a, ∑ k ∈ range 3, (∑ i ∈ range n, …) ^ 2
 --> R : ∀ (ω : ↑Sp), ∑ i ∈ range n, … ≤ ∑ i ∈ range n, …;  w : ∀ i < n, 0 ≤ ww A i / 2
 --> ⊢ 0 ≤ ∑ i ∈ range n, … + ∑ x, ∑ x_1 ∈ range 3, (∑ i ∈ range n, …) ^ 2
 refine S.trans ((add_le_add_iff_right _).2 ?_)
 --> ⊢ ∑ i ∈ range n, (kk A i * II ((mn f ⋯ (i + 1) - mn f ⋯ i) * (mn f ⋯ (i + 1) - mn f ⋯ i)) - bb A i * MM i * II (mn f ⋯ i * mn f ⋯ i) + ang A i * ∑ k, II (mn (Lf f k) ⋯ i * mn (Lf f k) ⋯ i)) ≤ …
 refine (HI.sum _ fun i _ => (((IIh _).mul _).sub ((IIh _).mul _)).add ((HI.sum _ fun k _ => IIh _).mul _)).le (HI.sum _ fun i _ => hi (ci (intervalIntegral.continuous_parametric_intervalIntegral_of_continuous' (cK i) _ _))) (.of_forall fun ω => ?_)
 --> ω : ↑Sp
 --> ⊢ ∑ i ∈ range n, (kk A i * … ω - bb A i * MM i * (mn f ⋯ i * mn f ⋯ i) ω + ang A i * ∑ i_1, (mn (Lf f i_1) ⋯ i * mn (Lf f i_1) ⋯ i) ω) ≤ ∑ i ∈ range n, …
 have e (i) : ∫ r in rr i..rr (i+1), K i ω r=_ := ((ih (rrs i).le (K1 i ω) (by simp only [K1,v];fun_prop)).add ((HI.sum univ fun k _ => ih (rrs i).le fun r => Lf f k (r•ω.1)^2).mul (ww A i/2))).iv (rrs i).le fun _ => rfl
 --> e : ∀ (i : ℕ), ∫ (r : ℝ) in rr i..rr (i + 1), K i ω r = (∫ (r : ℝ) in rr i..rr (i + 1), K1 i ω r) + ww A i / 2 * ∑ i_1, ∫ (r : ℝ) in rr i..rr (i + 1), Lf f i_1 (r • ↑ω) ^ 2
 simp only [e,ContinuousMap.mul_apply,ContinuousMap.sub_apply,sum_add_distrib]
 --> ⊢ ∑ x ∈ range n, (kk A x * (((mn f ⋯ (x + 1)) ω - (mn f ⋯ x) ω) * ((mn f ⋯ (x + 1)) ω - (mn f ⋯ x) ω)) - bb A x * MM x * ((mn f ⋯ x) ω * (mn f ⋯ x) ω)) + ∑ x ∈ range n, ang A x * ∑ x_1, (mn (Lf f x_1) ⋯ x) ω * (mn (Lf f x_1) ⋯ x) ω ≤ (∑ x ∈ range n, ∫ (r : ℝ) in rr x..rr (x + 1), K1 x ω r) + ∑ x ∈ range n, ww A x / 2 * ∑ x_1, ∫ (r : ℝ) in rr x..rr (x + 1), Lf f x_1 (r • ↑ω) ^ 2
 simp only [←sq]
 --> ⊢ ∑ x ∈ range n, (kk A x * ((mn f ⋯ (x + 1)) ω - (mn f ⋯ x) ω) ^ 2 - bb A x * MM x * (mn f ⋯ x) ω ^ 2) + ∑ x ∈ range n, ang A x * ∑ x_1, (mn (Lf f x_1) ⋯ x) ω ^ 2 ≤ …
 refine add_le_add (R ω) (sum_le_sum fun i p => ?_)
 --> i : ℕ;  p : i ∈ range n
 --> ⊢ ang A i * ∑ x, (mn (Lf f x) ⋯ i) ω ^ 2 ≤ ww A i / 2 * ∑ x, ∫ (r : ℝ) in rr i..rr (i + 1), Lf f x (r • ↑ω) ^ 2
 rw [ang,mul_assoc,mul_sum];refine mul_le_mul_of_nonneg_left (sum_le_sum fun k _ => ?_) (w i (mem_range.1 p))
 --> k : Fin 3;  x✝ : k ∈ univ
 --> ⊢ MM i ^ 2 / VV i * (mn (Lf f k) ⋯ i) ω ^ 2 ≤ ∫ (r : ℝ) in rr i..rr (i + 1), Lf f k (r • ↑ω) ^ 2
 have M := mne _ (Lfc h k) ω i
 --> M : ∫ (r : ℝ) in rr i..rr (i + 1), r * Lf f k (r • ↑ω) = MM i * (mn (Lf f k) ⋯ i) ω
 generalize mn _ _ i ω=m at M ⊢
 --> m : ℝ;  M : ∫ (r : ℝ) in rr i..rr (i + 1), r * Lf f k (r • ↑ω) = MM i * m
 --> ⊢ MM i ^ 2 / VV i * m ^ 2 ≤ ∫ (r : ℝ) in rr i..rr (i + 1), Lf f k (r • ↑ω) ^ 2
 have := (((ih (rrs i).le fun r => Lf f k (r•ω.1)^2).sub ((ih (rrs i).le fun r => r*Lf f k (r•ω.1)).mul (2*(MM i*m/VV i)))).add ((ih (rrs i).le fun r => r^2).mul ((MM i*m/VV i)^2))).nn fun r => by linarith [sq_nonneg (Lf f k (r•ω.1)-MM i*m/VV i*r)]
 --> this : 0 ≤ ((∫ (r : ℝ) in rr i..rr (i + 1), Lf f k (r • ↑ω) ^ 2) - 2 * (MM i * m / VV i) * ∫ (r : ℝ) in rr i..rr (i + 1), r * Lf f k (r • ↑ω)) + (MM i * m / VV i) ^ 2 * ∫ (r : ℝ) in rr i..rr (i + 1), r ^ 2
 rw [M,show ∫ r in rr i..rr (i+1), r^2=VV i by norm_num [VV]] at this
 --> this : 0 ≤ … - 2 * (MM i * m / VV i) * (MM i * m) + (MM i * m / VV i) ^ 2 * VV i
 rw [←sub_nonneg];refine this.trans_eq ?_;have := VV0 i;field_simp;/-> this : 0 < VV i  ⊢ (∫ (r : ℝ) in rr i..rr (i + 1), Lf f k (r • ↑ω) ^ 2) * VV i - 2 * MM i ^ 2 * m ^ 2 + MM i ^ 2 * m ^ 2 = (∫ (r : ℝ) in rr i..rr (i + 1), Lf f k (r • ↑ω) ^ 2) * VV i - MM i ^ 2 * m ^ 2 -/ ring
def TF : Prop := (∀ k<12, 0<sk k ∧ ∀ A<36, 0 ≤ cc A k) ∧ (∀ j<96, 0<sj j) ∧ (∀ A<36, ∀ j<99, ∀ i<12800, fit (T1 A j (i/8)) j i (i+1) (num1 A j i)=0) ∧ (∀ A<36, ∀ j<99, dec (T2 A j 1792) ≤ 0 ∧ ∀ i<1793, i<200 ∨ fit (T2 A j i) j (64*i) (64*i+64) (num2 A j i)=0)
def pot (A j) (r : ℝ) := ∑ k ∈ range 12, cc A k*Ph (sj j+sk k) (r^2)
def ch (A j) (x : Space) := if j<96 then pot A j ‖x‖-ZZ A/‖x‖+ax A x else if j=96 then -wx A x else if j=97 then Fx A x else -Fx A x
lemma decm : Monotone dec := fun a b h => by unfold dec;/-> ⊢ (↑a - 1073741824) / 1048576 ≤ (↑b - 1073741824) / 1048576 -/ gcongr
lemma fitl {t j a b N r} (h : fit t j a b N=0) (r0 : 0<r) (p : rr a ≤ r) (q : r ≤ rr b ∨ dec t ≤ 0) : dec t ≤ N/r^pw j := by
 simp [fit] at h
 --> h : dec t * rr a ^ pw j ≤ N ∧ dec t * rr b ^ pw j ≤ N
 rw [le_div_iff₀ (by positivity)]
 --> ⊢ dec t * r ^ pw j ≤ N
 by_cases z : dec t ≤ 0
 --> z : dec t ≤ 0
 · exact (mul_le_mul_of_nonpos_left (pow_le_pow_left₀ (rr0 a) p _) z).trans h.1
 --> z : ¬dec t ≤ 0
 · exact (mul_le_mul_of_nonneg_left (pow_le_pow_left₀ r0.le (q.resolve_right z) _) (not_le.1 z).le).trans h.2
lemma m1l (d A j i k) (p : i ≤ k) (q : k ≤ i+d) : m1 d A j i ≤ T1 A j k := by
 induction d with
 --> q : k ≤ i + 0  ⊢ m1 0 A j i ≤ T1 A j k
 | zero => rw [m1,if_pos rfl,show k=i by omega]
 | succ d H =>
  --> H : k ≤ i + d → m1 d A j i ≤ T1 A j k;  q : k ≤ i + (d + 1)  ⊢ m1 (d + 1) A j i ≤ T1 A j k
  rw [m1,if_neg (by omega),Nat.add_sub_cancel];rcases q.eq_or_lt with rfl|q
  --> p : i ≤ i + (d + 1);  H : i + (d + 1) ≤ i + d → m1 d A j i ≤ T1 A j (i + (d + 1))
  --> q : i + (d + 1) ≤ i + (d + 1)  ⊢ min (T1 A j (i + (d + 1))) (m1 d A j i) ≤ T1 A j (i + (d + 1))
  exacts [min_le_left _ _,(min_le_right _ _).trans (H (by omega))]
lemma m2l (d A j i k) (p : i ≤ k) (q : k ≤ i+d) : m2 d A j i ≤ T2 A j k := …  -- left out, as it's much like another proof
lemma adc (a b) : (ad a b:ℝ)=|(a:ℝ)-b| := by
 rcases le_total a b with h|h
 · rw [abs_of_nonpos (by simpa)];simp [ad,h]
 · rw [abs_of_nonneg (by simpa)];simp [ad,h]
def pt (x y z : ℕ) : Space := !₂[(x-196608)/4000,(y-196608)/4000,(z-196608)/4000]
def Uj (j) (p : Space) := ∑ A ∈ range 36, pot A j ‖p-Rn A‖-se j
def Good (p : Space) := ∃ j<96, ∀ u v, ∑ A ∈ range 36, dns A (p-Rn A) u v ≤ (∑ k, v k^2)/2+(Uj j p-Vn p-mu)*u^2
lemma good {p j} (hj : j<96) (U S N : ℝ) (U0 : 0<U) (h : 2*N^2 ≤ U*S) (hU : U ≤ 1+∑ A ∈ range 36, ch A 96 (p-Rn A)) (hS : S ≤ ∑ A ∈ range 36, ch A j (p-Rn A)-se j-mu) (hN : ‖∑ A ∈ range 36, Fx A (p-Rn A)•(p-Rn A)‖ ≤ N) : Good p := by
 refine ⟨j,hj,fun u v => ?_⟩
 --> u : ℝ;  v : Fin 3 → ℝ
 --> ⊢ ∑ A ∈ range 36, dns A (p - Rn A) u v ≤ (∑ k, v k ^ 2) / 2 + (Uj j p - Vn p - mu) * u ^ 2
 generalize e : ∑ A ∈ range 36, Fx A (p-Rn A)•(p-Rn A)=F at hN
 --> F : Space;  e : ∑ A ∈ range 36, Fx A (p - Rn A) • (p - Rn A) = F;  hN : ‖F‖ ≤ N
 have e : ∑ A ∈ range 36, Fx A (p-Rn A)*∑ k, (p-Rn A) k*v k=∑ k, F k*v k := by
  simp only [mul_sum];rw [sum_comm,←e];/-> ⊢ ∑ y, ∑ x ∈ range 36, Fx x (p - Rn x) * ((p - Rn x).ofLp y * v y) = ∑ x, (∑ A ∈ range 36, Fx A (p - Rn A) • (p - Rn A)).ofLp x * v x -/ simp [sum_mul,mul_assoc]
 simp only [dns,sum_sub_distrib,←sum_mul,←mul_sum,e,Uj,Vn]
 --> ⊢ (∑ i ∈ range 36, wx i (p - Rn i)) * ((∑ k, v k ^ 2) / 2) - (∑ i ∈ range 36, ax i (p - Rn i)) * u ^ 2 - 2 * u * ∑ x, F.ofLp x * v x ≤ (∑ k, v k ^ 2) / 2 + (∑ A ∈ range 36, pot A j ‖p - Rn A‖ - se j - ∑ A ∈ range 36, ↑(ZZ A) / ‖p - Rn A‖ - mu) * u ^ 2
 simp [ch,hj,sum_add_distrib] at hU hS
 --> hU : U + ∑ x ∈ range 36, wx x (p - Rn x) ≤ 1
 --> hS : S ≤ ∑ x ∈ range 36, pot x j ‖p - Rn x‖ - ∑ x ∈ range 36, ↑(ZZ x) / ‖p - Rn x‖ + ∑ x ∈ range 36, ax x (p - Rn x) - se j - mu
 have n := pow_le_pow_left₀ (norm_nonneg _) hN 2
 --> n : ‖F‖ ^ 2 ≤ N ^ 2
 rw [nsq] at n
 --> n : ∑ k, F.ofLp k ^ 2 ≤ N ^ 2
 have : 0 ≤ U*(U*(∑ k, v k^2)/2+S*u^2+2*u*∑ k, F k*v k) := by
  simp only [Fin.sum_univ_three] at n ⊢
  --> n : F.ofLp 0 ^ 2 + F.ofLp 1 ^ 2 + F.ofLp 2 ^ 2 ≤ N ^ 2
  --> ⊢ 0 ≤ U * (U * (v 0 ^ 2 + v 1 ^ 2 + v 2 ^ 2) / 2 + S * u ^ 2 + 2 * u * (F.ofLp 0 * v 0 + F.ofLp 1 * v 1 + F.ofLp 2 * v 2))
  have s (k) := sq_nonneg (U*v k+2*u*F k)
  --> s : ∀ (k : Fin 3), 0 ≤ (U * v k + 2 * u * F.ofLp k) ^ 2
  linarith [s 0,s 1,s 2,mul_le_mul_of_nonneg_left n (sq_nonneg u),mul_le_mul_of_nonneg_left h (sq_nonneg u)]
 linarith [nonneg_of_mul_nonneg_right this U0,mul_le_mul_of_nonneg_left hS (sq_nonneg u),mul_le_mul_of_nonneg_left hU (show 0 ≤ ∑ k, v k^2 by positivity)]
lemma packz {j f} (h : pack j f%2=0) : f=0 := by unfold pack at h;/-> h : (2 * j + min f 1) % 2 = 0 -/ omega
section
variable (T : TF)
include T
lemma potl {A j i r} (a : A<36) (b : j<96) (r0 : 0<r) (h : rr i ≤ r) : (∑ k ∈ range 12, cc A k*er j k i)/r ≤ pot A j r := by
 rw [div_le_iff₀' r0,pot,mul_sum];refine sum_le_sum fun k c => ?_
 --> k : ℕ;  c : k ∈ range 12  ⊢ cc A k * er j k i ≤ r * (cc A k * Ph (sj j + sk k) (r ^ 2))
 obtain ⟨s,c⟩ := T.1 k (mem_range.1 c)
 --> s : 0 < sk k;  c : ∀ A < 36, 0 ≤ cc A k
 have s := add_pos (T.2.1 j b) s
 --> s : 0 < sj j + sk k
 rw [mul_left_comm,er,rPh s,rPh s];/-> ⊢ cc A k * Ef 1 (rr i / √(sj j + sk k)) ≤ cc A k * Ef 1 (r / √(sj j + sk k)) -/ exact mul_le_mul_of_nonneg_left (Efm _ (by gcongr)) (c A a)
lemma T1l {A j x} (a : A<36) (b : j<99) (x0 : 0<‖x‖) (h : ix x<12800) : dec (T1 A j (ix x/8)) ≤ ch A j x := by
 obtain ⟨p,q⟩ := (ixe x _).2 rfl
 --> p : rr (ix x) ≤ ‖x‖;  q : ‖x‖ < rr (ix x + 1)
 refine (fitl (T.2.2.1 A a j b _ h) x0 p (.inl q.le)).trans ?_
 --> ⊢ num1 A j (ix x) / ‖x‖ ^ pw j ≤ ch A j x
 simp only [num1,ch,pw,ax,wx,Fx,if_pos h,er1]
 generalize ix x=i at *
 --> i : ℕ;  h : i < 12800;  p : rr i ≤ ‖x‖;  q : ‖x‖ < rr (i + 1)
 --> ⊢ ((if j < 96 then ∑ k ∈ range 12, cc A k * er j k i - ↑(ZZ A) + aa A i else if j = 96 then -ww A i else if j = 97 then min (gg A i) (gg A (i + 1)) else -max (gg A i) (gg A (i + 1))) / ‖x‖ ^ if j < 96 then 1 else if j = 96 then 0 else 3) ≤ if j < 96 then pot A j ‖x‖ - ↑(ZZ A) / ‖x‖ + aa A i / ‖x‖ else if j = 96 then -ww A i else if j = 97 then fx A i ‖x‖ / ‖x‖ ^ 3 else -(fx A i ‖x‖ / ‖x‖ ^ 3)
 have I : min (gg A i) (gg A (i+1)) ≤ fx A i ‖x‖ ∧ fx A i ‖x‖ ≤ max (gg A i) (gg A (i+1)) := by
  have z := rr0 i
  --> z : 0 ≤ rr i
  have M : 0<rr (i+1)^2-rr i^2 := by nlinarith
  have t0 : 0 ≤ (‖x‖^2-rr i^2)/_ := div_nonneg (by nlinarith) M.le
  --> t0 : 0 ≤ (‖x‖ ^ 2 - rr i ^ 2) / (rr (i + 1) ^ 2 - rr i ^ 2)
  have t1 : (‖x‖^2-rr i^2)/_ ≤ 1 := (div_le_one M).2 (by nlinarith)
  --> t1 : (‖x‖ ^ 2 - rr i ^ 2) / (rr (i + 1) ^ 2 - rr i ^ 2) ≤ 1
  rw [fx,itp,div_mul_comm]
  --> ⊢ min (gg A i) (gg A (i + 1)) ≤ gg A i + (‖x‖ ^ 2 - rr i ^ 2) / (rr (i + 1) ^ 2 - rr i ^ 2) * (gg A (i + 1) - gg A i) ∧ gg A i + (‖x‖ ^ 2 - rr i ^ 2) / (rr (i + 1) ^ 2 - rr i ^ 2) * (gg A (i + 1) - gg A i) ≤ max (gg A i) (gg A (i + 1))
  generalize (‖x‖^2-rr i^2)/_=t at *
  --> t : ℝ;  t0 : 0 ≤ t;  t1 : t ≤ 1
  --> ⊢ min (gg A i) (gg A (i + 1)) ≤ gg A i + t * (gg A (i + 1) - gg A i) ∧ gg A i + t * (gg A (i + 1) - gg A i) ≤ max (gg A i) (gg A (i + 1))
  rcases le_total (gg A i) (gg A (i+1)) with l|l
  --> l : gg A i ≤ gg A (i + 1)
  · rw [min_eq_left l,max_eq_right l];/-> ⊢ gg A i ≤ gg A i + t * (gg A (i + 1) - gg A i) ∧ gg A i + t * (gg A (i + 1) - gg A i) ≤ gg A (i + 1) -/ constructor <;> nlinarith only [t0,t1,l]
  --> l : gg A (i + 1) ≤ gg A i
  · rw [min_eq_right l,max_eq_left l];/-> ⊢ gg A (i + 1) ≤ gg A i + t * (gg A (i + 1) - gg A i) ∧ gg A i + t * (gg A (i + 1) - gg A i) ≤ gg A i -/ constructor <;> nlinarith only [t0,t1,l]
 split_ifs with c
 --> c : j < 96
 --> ⊢ (∑ k ∈ range 12, cc A k * er j k i - ↑(ZZ A) + aa A i) / ‖x‖ ^ 1 ≤ pot A j ‖x‖ - ↑(ZZ A) / ‖x‖ + aa A i / ‖x‖
 · rw [pow_one,add_div,sub_div];/-> ⊢ (∑ k ∈ range 12, cc A k * er j k i) / ‖x‖ - ↑(ZZ A) / ‖x‖ + aa A i / ‖x‖ ≤ … -/ linarith [potl T a c x0 p]
 --> c : ¬j < 96;  h✝ : j = 96  ⊢ -ww A i / ‖x‖ ^ 0 ≤ -ww A i
 · simp
 --> c : ¬j < 96;  h✝¹ : ¬j = 96;  h✝ : j = 97
 --> ⊢ min (gg A i) (gg A (i + 1)) / ‖x‖ ^ 3 ≤ fx A i ‖x‖ / ‖x‖ ^ 3
 · grw [I.1]
 --> c : ¬j < 96;  h✝¹ : ¬j = 96;  h✝ : ¬j = 97
 --> ⊢ -max (gg A i) (gg A (i + 1)) / ‖x‖ ^ 3 ≤ -(fx A i ‖x‖ / ‖x‖ ^ 3)
 · rw [neg_div,neg_le_neg_iff];/-> ⊢ fx A i ‖x‖ / ‖x‖ ^ 3 ≤ max (gg A i) (gg A (i + 1)) / ‖x‖ ^ 3 -/ grw [I.2]
lemma T2l {A j x} (a : A<36) (b : j<99) (x0 : 0<‖x‖) : dec (T2 A j (min (ix x/64) 1792)) ≤ ch A j x := by
 generalize e : min (ix x/64) 1792=i
 --> i : ℕ;  e : min (ix x / 64) 1792 = i  ⊢ dec (T2 A j i) ≤ ch A j x
 by_cases h : ix x<12800
 --> h : ix x < 12800
 · rw [T2,if_pos (by omega)];/-> ⊢ dec (m1 7 A j (8 * i)) ≤ ch A j x -/ exact (decm (m1l _ _ _ _ _ (by omega) (by omega))).trans (T1l T a b x0 h)
 --> h : ¬ix x < 12800
 obtain ⟨p,q⟩ := (ixe x _).2 rfl
 --> p : rr (ix x) ≤ ‖x‖;  q : ‖x‖ < rr (ix x + 1)
 have p : rr (64*i) ≤ ‖x‖ := (rrm.monotone (by omega)).trans p
 obtain ⟨z,f⟩ := T.2.2.2 A a j b
 --> z : dec (T2 A j 1792) ≤ 0
 --> f : ∀ i < 1793, i < 200 ∨ fit (T2 A j i) j (64 * i) (64 * i + 64) (num2 A j i) = 0
 refine (fitl ((f i (by omega)).resolve_left (by omega)) x0 p ?_).trans ?_
 --> ⊢ ‖x‖ ≤ rr (64 * i + 64) ∨ dec (T2 A j i) ≤ 0
 · by_cases k : i=1792
   --> k : i = 1792
   · right;rw [k];/-> ⊢ dec (T2 A j 1792) ≤ 0 -/ exact z
   --> k : ¬i = 1792
   · exact .inl (q.le.trans (rrm.monotone (by omega)))
 --> ⊢ num2 A j i / ‖x‖ ^ pw j ≤ ch A j x
 simp only [num2,ch,pw,ax,wx,Fx,if_neg h,er2]
 --> ⊢ ((if j < 96 then ∑ k ∈ range 12, cc A k * er j k (64 * i) - ↑(ZZ A) else 0) / ‖x‖ ^ if j < 96 then 1 else if j = 96 then 0 else 3) ≤ if j < 96 then pot A j ‖x‖ - ↑(ZZ A) / ‖x‖ + 0 else if j = 96 then -0 else if j = 97 then 0 else -0
 split_ifs with c
 --> c : j < 96
 --> ⊢ (∑ k ∈ range 12, cc A k * er j k (64 * i) - ↑(ZZ A)) / ‖x‖ ^ 1 ≤ pot A j ‖x‖ - ↑(ZZ A) / ‖x‖ + 0
 · rw [pow_one,sub_div];/-> ⊢ (∑ k ∈ range 12, cc A k * er j k (64 * i)) / ‖x‖ - ↑(ZZ A) / ‖x‖ ≤ pot A j ‖x‖ - ↑(ZZ A) / ‖x‖ + 0 -/ linarith [potl T a c x0 p]
 --> c : ¬j < 96;  h✝ : j = 96  ⊢ 0 / ‖x‖ ^ 0 ≤ -0
 all_goals simp
lemma qryl {A j x lo hi} (a : A<36) (b : j<99) (x0 : 0<‖x‖) (p : lo ≤ ix x) (q : ix x ≤ hi) : dec (qry A j lo hi) ≤ ch A j x := by
 unfold qry;split_ifs
 --> h✝ : hi < 12800 ∧ hi < lo + 600  ⊢ dec (m1 (hi / 8 - lo / 8) A j (lo / 8)) ≤ ch A j x
 · exact (decm (m1l _ _ _ _ _ (by omega) (by omega))).trans (T1l T a b x0 (by omega))
 --> h✝ : ¬(hi < 12800 ∧ hi < lo + 600)
 --> ⊢ dec (m2 (min (hi / 64) 1792 - min (lo / 64) 1792) A j (min (lo / 64) 1792)) ≤ ch A j x
 · exact (decm (m2l _ _ _ _ _ (by omega) (by omega))).trans (T2l T a b x0)
variable {p : Space} (p0 : ∀ A, 0<‖p-Rn A‖)
include p0
lemma celll {x y z r j} (hj : j<96) (h : cell x y z r j%2=0) (hp : ‖p-pt x y z‖ ≤ (r:ℝ)/4000) : Good p := by
 unfold cell at h
 obtain ⟨h1,h2⟩ := Nat.add_eq_zero_iff.1 (packz h)
 --> h1 : (∑ A ∈ range 36, if (fun A => rt A x y z) A * (fun A => rt A x y z) A ≤ d2 A x y z ∧ d2 A x y z < ((fun A => rt A x y z) A + 1) * ((fun A => rt A x y z) A + 1) then 0 else 1) = 0
 clear h
 obtain ⟨D,hD⟩ : ∃ D : ℕ → ℕ, ∀ A, rt A x y z=D A := ⟨_,fun _ => rfl⟩
 obtain ⟨Q,hQ⟩ : ∃ Q : ℕ → ℕ → ℕ, ∀ A c, qry A c (D A-r) (D A+r)=Q A c := ⟨_,fun _ _ => rfl⟩
 obtain ⟨E,hE⟩ : ∃ E : ℕ → ℕ, ∀ A, (2147483649-Q A 98-Q A 97)/2=E A := ⟨_,fun _ => rfl⟩
 simp only [hD,hQ,hE] at h1 h2
 --> h1 : (∑ x_1 ∈ range 36, if D x_1 * D x_1 ≤ d2 x_1 x y z ∧ d2 x_1 x y z < (D x_1 + 1) * (D x_1 + 1) then 0 else 1) = 0
 have B (A) (a : A ∈ range 36) : (D A:ℝ)-r ≤ ‖p-Rn A‖*4000 ∧ ‖p-Rn A‖*4000<D A+r+1 := by
  clear h2
  have := sum_eq_zero_iff.1 h1 A a
  --> this : (if D A * D A ≤ d2 A x y z ∧ d2 A x y z < (D A + 1) * (D A + 1) then 0 else 1) = 0
  simp at this
  --> this : D A * D A ≤ d2 A x y z ∧ d2 A x y z < (D A + 1) * (D A + 1)
  have e : (d2 A x y z:ℝ)=(4000*‖pt x y z-Rn A‖)^2 := by rw [mul_pow,nsq];simp [d2,adc,pt,Rn,RR,Fin.sum_univ_three];/-> ⊢ (↑x - ↑(XX A 0)) * (↑x - ↑(XX A 0)) + (↑y - ↑(XX A 1)) * (↑y - ↑(XX A 1)) + (↑z - ↑(XX A 2)) * (↑z - ↑(XX A 2)) = 4000 ^ 2 * (((↑x - 196608) / 4000 - (↑(XX A 0) - 196608) / 4000) ^ 2 + ((↑y - 196608) / 4000 - (↑(XX A 1) - 196608) / 4000) ^ 2 + ((↑z - 196608) / 4000 - (↑(XX A 2) - 196608) / 4000) ^ 2) -/ ring
  have n0 : 0 ≤ 4000*‖pt x y z-Rn A‖ := by positivity
  have W (a b : ℕ) (t : ℝ) (t0 : 0 ≤ t) (e : (b:ℝ)=t^2) (h : a*a ≤ b ∧ b<(a+1)*(a+1)) : a ≤ t ∧ t<a+1 := by
   obtain ⟨u,v⟩ := h;rify at u v;have a0 := Nat.cast_nonneg (α:=ℝ) a;/-> u : ↑a * ↑a ≤ ↑b;  v : ↑b < (↑a + 1) * (↑a + 1);  a0 : 0 ≤ ↑a -/ constructor <;> nlinarith only [u,v,e,t0,a0]
  obtain ⟨a,b⟩ := W _ _ _ n0 e this
  --> a : ↑(D A) ≤ 4000 * ‖pt x y z - Rn A‖;  b : 4000 * ‖pt x y z - Rn A‖ < ↑(D A) + 1
  have c := abs_le.1 (abs_norm_sub_norm_le (p-Rn A) (pt x y z-Rn A))
  --> c : -‖p - Rn A - (pt x y z - Rn A)‖ ≤ ‖p - Rn A‖ - ‖pt x y z - Rn A‖ ∧ ‖p - Rn A‖ - ‖pt x y z - Rn A‖ ≤ ‖p - Rn A - (pt x y z - Rn A)‖
  rw [sub_sub_sub_cancel_right] at c
  --> c : -‖p - pt x y z‖ ≤ ‖p - Rn A‖ - ‖pt x y z - Rn A‖ ∧ ‖p - Rn A‖ - ‖pt x y z - Rn A‖ ≤ ‖p - pt x y z‖
  constructor <;> linarith [c.1,c.2]
 have L (c) (hc : c<99) (A) (a : A ∈ range 36) : dec (Q A c) ≤ ch A c (p-Rn A) := by
  rw [←hQ];refine qryl T (mem_range.1 a) hc (p0 A) (Nat.le_floor ?_) (Nat.le_of_lt_succ ((Nat.floor_lt (by positivity)).2 (by push_cast;/-> ⊢ ‖p - Rn A‖ * 4000 < ↑(D A) + ↑r + 1 -/ exact (B A a).2)))
  --> ⊢ ↑(D A - r) ≤ ‖p - Rn A‖ * 4000
  rcases le_total r (D A) with l|l
  --> l : r ≤ D A
  · rw [Nat.cast_sub l];/-> ⊢ ↑(D A) - ↑r ≤ ‖p - Rn A‖ * 4000 -/ exact (B A a).1
  --> l : D A ≤ r
  · simp [l]
 have S (c hc) := sum_le_sum (L c hc)
 --> S : ∀ c < 99, ∑ i ∈ range 36, dec (Q i c) ≤ ∑ i ∈ range 36, ch i c (p - Rn i)
 simp only [dec,←sum_div,sum_sub_distrib,sum_const,card_range,nsmul_eq_mul] at S
 --> S : ∀ c < 99, (∑ x ∈ range 36, ↑(Q x c) - ↑36 * 1073741824) / 1048576 ≤ ∑ i ∈ range 36, ch i c (p - Rn i)
 simp only [fin,ite_eq_left_iff,one_ne_zero,imp_false,not_not] at h2
 refine good hj _ _ _ h2.1 h2.2.le ?_ ?_ ?_ <;> clear h2 h1
 --> ⊢ (↑(∑ x ∈ range 36, Q x 96) - 38653657088) / 1048576 ≤ 1 + ∑ A ∈ range 36, ch A 96 (p - Rn A)
 · have := S 96 (by omega);push_cast at this ⊢;/-> this : (∑ x ∈ range 36, ↑(Q x 96) - 36 * 1073741824) / 1048576 ≤ ∑ i ∈ range 36, ch i 96 (p - Rn i)  ⊢ (∑ x ∈ range 36, ↑(Q x 96) - 38653657088) / 1048576 ≤ 1 + ∑ A ∈ range 36, ch A 96 (p - Rn A) -/ linarith
 --> ⊢ (↑(∑ x ∈ range 36, Q x j) - 38654705664) / 1048576 - se j - mu ≤ ∑ A ∈ range 36, ch A j (p - Rn A) - se j - mu
 · have := S j (by omega);push_cast at this ⊢;/-> this : (∑ x ∈ range 36, ↑(Q x j) - 36 * 1073741824) / 1048576 ≤ ∑ i ∈ range 36, ch i j (p - Rn i)  ⊢ (∑ x ∈ range 36, ↑(Q x j) - 38654705664) / 1048576 - se j - mu ≤ ∑ A ∈ range 36, ch A j (p - Rn A) - se j - mu -/ linarith
 let V : Space := ∑ A ∈ range 36, dec (Q A 97+E A)•(pt x y z-Rn A)
 rw [add_div]
 refine (norm_le_insert' _ V).trans (add_le_add ?_ ?_)
 · have e (t k) : (ad (∑ A ∈ range 36, ((Q A 97+E A)*t+1073741824*XX A k)) (∑ A ∈ range 36, ((Q A 97+E A)*XX A k+1073741824*t)):ℝ)^2=(4194304000*∑ A ∈ range 36, dec (Q A 97+E A)*(((t:ℝ)-196608)/4000-RR A k))^2 := by
    rw [adc,sq_abs,Nat.cast_sum,Nat.cast_sum,←sum_sub_distrib,mul_sum]
    --> ⊢ (∑ x ∈ range 36, (↑((Q x 97 + E x) * t + 1073741824 * XX x k) - ↑((Q x 97 + E x) * XX x k + 1073741824 * t))) ^ 2 = (∑ i ∈ range 36, 4194304000 * (dec (Q i 97 + E i) * ((↑t - 196608) / 4000 - RR i k))) ^ 2
    refine congrArg (·^2) (sum_congr rfl fun A _ => ?_);unfold dec RR;push_cast;/-> A : ℕ;  x✝ : A ∈ range 36  ⊢ (↑(Q A 97) + ↑(E A)) * ↑t + 1073741824 * ↑(XX A k) - ((↑(Q A 97) + ↑(E A)) * ↑(XX A k) + 1073741824 * ↑t) = 4194304000 * ((↑(Q A 97) + ↑(E A) - 1073741824) / 1048576 * ((↑t - 196608) / 4000 - (↑(XX A k) - 196608) / 4000)) -/ ring
   rw [e,e,e,le_div_iff₀ (by norm_num)];apply Real.le_sqrt_of_sq_le
   --> ⊢ (‖V‖ * 4194304000) ^ 2 ≤ (4194304000 * ∑ A ∈ range 36, dec (Q A 97 + E A) * ((↑x - 196608) / 4000 - RR A 0)) ^ 2 + (4194304000 * ∑ A ∈ range 36, dec (Q A 97 + E A) * ((↑y - 196608) / 4000 - RR A 1)) ^ 2 + (4194304000 * ∑ A ∈ range 36, dec (Q A 97 + E A) * ((↑z - 196608) / 4000 - RR A 2)) ^ 2
   rw [mul_pow,nsq];apply le_of_eq
   --> ⊢ (∑ k, V.ofLp k ^ 2) * 4194304000 ^ 2 = …
   have v (k) : V k=∑ A ∈ range 36, dec (Q A 97+E A)*(pt x y z k-Rn A k) := by simp [V]
   rw [Fin.sum_univ_three,v,v,v,show ∀ a b c d : ℝ, (a^2+b^2+c^2)*d^2=(d*a)^2+(d*b)^2+(d*c)^2 from fun _ _ _ _ => by ring]
   --> ⊢ (4194304000 * ∑ A ∈ range 36, dec (Q A 97 + E A) * ((pt x y z).ofLp 0 - (Rn A).ofLp 0)) ^ 2 + (4194304000 * ∑ A ∈ range 36, dec (Q A 97 + E A) * ((pt x y z).ofLp 1 - (Rn A).ofLp 1)) ^ 2 + (4194304000 * ∑ A ∈ range 36, dec (Q A 97 + E A) * ((pt x y z).ofLp 2 - (Rn A).ofLp 2)) ^ 2 = …
   simp [pt,Rn]
 --> ⊢ ‖∑ A ∈ range 36, Fx A (p - Rn A) • (p - Rn A) - V‖ ≤ ↑(∑ x ∈ range 36, (E x * (D x + r + 1) + ad (Q x 97 + E x) 1073741824 * r)) / 4194304000
 simp only [V];rw [←sum_sub_distrib,Nat.cast_sum,sum_div]
 --> ⊢ ‖∑ x_1 ∈ range 36, (Fx x_1 (p - Rn x_1) • (p - Rn x_1) - dec (Q x_1 97 + E x_1) • (pt x y z - Rn x_1))‖ ≤ ∑ i ∈ range 36, ↑(E i * (D i + r + 1) + ad (Q i 97 + E i) 1073741824 * r) / 4194304000
 refine norm_sum_le_of_le _ fun A a => ?_
 --> A : ℕ;  a : A ∈ range 36
 --> ⊢ ‖Fx A (p - Rn A) • (p - Rn A) - dec (Q A 97 + E A) • (pt x y z - Rn A)‖ ≤ ↑(E A * (D A + r + 1) + ad (Q A 97 + E A) 1073741824 * r) / 4194304000
 have f : |Fx A (p-Rn A)-dec (Q A 97+E A)| ≤ E A/1048576 := by
  have l := L 97 (by omega) A a
  --> l : dec (Q A 97) ≤ ch A 97 (p - Rn A)
  have u := L 98 (by omega) A a
  --> u : dec (Q A 98) ≤ ch A 98 (p - Rn A)
  have : 2147483648 ≤ Q A 98+Q A 97+2*E A := by have := hE A;/-> this : (2147483649 - Q A 98 - Q A 97) / 2 = E A -/ omega
  rify at this
  --> this : 2147483648 ≤ ↑(Q A 98) + ↑(Q A 97) + 2 * ↑(E A)
  simp [ch,dec] at l u
  --> l : (↑(Q A 97) - 1073741824) / 1048576 ≤ Fx A (p - Rn A)
  --> u : (↑(Q A 98) - 1073741824) / 1048576 ≤ -Fx A (p - Rn A)
  rw [abs_le,dec];push_cast;/-> ⊢ -(↑(E A) / 1048576) ≤ Fx A (p - Rn A) - (↑(Q A 97) + ↑(E A) - 1073741824) / 1048576 ∧ Fx A (p - Rn A) - (↑(Q A 97) + ↑(E A) - 1073741824) / 1048576 ≤ ↑(E A) / 1048576 -/ constructor <;> linarith
 have b : ‖p-Rn A‖ ≤ (D A+r+1)/4000 := by linarith [(B A a).2]
 rw [show ∀ s t : ℝ, s•(p-Rn A)-t•(pt x y z-Rn A)=(s-t)•(p-Rn A)+t•(p-pt x y z) from fun s t => by module]
 --> ⊢ ‖(Fx A (p - Rn A) - dec (Q A 97 + E A)) • (p - Rn A) + dec (Q A 97 + E A) • (p - pt x y z)‖ ≤ …
 grw [norm_add_le,norm_smul,norm_smul,Real.norm_eq_abs,Real.norm_eq_abs,f,b,hp]
 --> ⊢ ↑(E A) / 1048576 * ((↑(D A) + ↑r + 1) / 4000) + |dec (Q A 97 + E A)| * (↑r / 4000) ≤ …
 rw [dec,abs_div,abs_of_pos (show (0:ℝ)<1048576 by norm_num)];push_cast [adc];apply le_of_eq;/-> ⊢ … + |↑(Q A 97) + ↑(E A) - 1073741824| / 1048576 * (↑r / 4000) = (↑(E A) * (↑(D A) + ↑r + 1) + |↑(Q A 97) + ↑(E A) - 1073741824| * ↑r) / 4194304000 -/ ring
def Inn (t : ℝ) (x w : ℕ) := (x:ℝ) ≤ t*4000+196608 ∧ t*4000+196608 ≤ x+2*w
lemma treel (d) : ∀ x y z j, tree d x y z j=0 → Inn (p 0) x (2^d) → Inn (p 1) y (2^d) → Inn (p 2) z (2^d) → Good p := by
 induction d using Nat.strong_induction_on with | _ d H => ?_
 --> H : ∀ m < d, ∀ (x y z j : ℕ), tree m x y z j = 0 → Inn (p.ofLp 0) x (2 ^ m) → Inn (p.ofLp 1) y (2 ^ m) → Inn (p.ofLp 2) z (2 ^ m) → Good p
 intro x y z j h a b c
 --> x y z j : ℕ;  h : tree d x y z j = 0;  a : Inn (p.ofLp 0) x (2 ^ d);  b : Inn (p.ofLp 1) y (2 ^ d)
 --> c : Inn (p.ofLp 2) z (2 ^ d)
 rw [tree] at h
 --> h : (if cell (x + 2 ^ d) (y + 2 ^ d) (z + 2 ^ d) (1733 * 2 ^ d / 1000 + 1) (min j 95) % 2 = 0 then 0 else if d = 0 then bad x y z else ∑ a ∈ range 2, ∑ b ∈ range 2, ∑ e ∈ range 2, tree (d - 1) (x + a * 2 ^ d) (y + b * 2 ^ d) (z + e * 2 ^ d) (cell (x + 2 ^ d) (y + 2 ^ d) (z + 2 ^ d) (1733 * 2 ^ d / 1000 + 1) (min j 95) / 2)) = 0
 split_ifs at h with k d0
 --> k : cell (x + 2 ^ d) (y + 2 ^ d) (z + 2 ^ d) (1733 * 2 ^ d / 1000 + 1) (min j 95) % 2 = 0;  h : 0 = 0
 · refine celll T p0 (by omega) k ?_
   --> ⊢ ‖p - pt (x + 2 ^ d) (y + 2 ^ d) (z + 2 ^ d)‖ ≤ ↑(1733 * 2 ^ d / 1000 + 1) / 4000
   clear k h H
   generalize 2^d=w at *
   --> w : ℕ;  a : Inn (p.ofLp 0) x w;  b : Inn (p.ofLp 1) y w;  c : Inn (p.ofLp 2) z w
   --> ⊢ ‖p - pt (x + w) (y + w) (z + w)‖ ≤ ↑(1733 * w / 1000 + 1) / 4000
   have r : 1733*w ≤ 1000*(1733*w/1000+1) := by omega
   generalize 1733*w/1000+1=R at *
   --> R : ℕ;  r : 1733 * w ≤ 1000 * R  ⊢ ‖p - pt (x + w) (y + w) (z + w)‖ ≤ ↑R / 4000
   rify at r
   --> r : 1733 * ↑w ≤ 1000 * ↑R
   have s {t x} (h : Inn t x w) := mul_nonneg (sub_nonneg.2 h.1) (sub_nonneg.2 h.2)
   --> s : ∀ {t : ℝ} {x : ℕ}, Inn t x w → 0 ≤ (t * 4000 + 196608 - ↑x) * (↑x + 2 * ↑w - (t * 4000 + 196608))
   refine le_trans (b:=1733*(w:ℝ)/4000000) (le_of_sq_le_sq ?_ (by positivity)) (by linarith)
   --> ⊢ ‖p - pt (x + w) (y + w) (z + w)‖ ^ 2 ≤ (1733 * ↑w / 4000000) ^ 2
   rw [nsq];simp [Fin.sum_univ_three,pt];/-> ⊢ (p.ofLp 0 - (↑x + ↑w - 196608) / 4000) ^ 2 + (p.ofLp 1 - (↑y + ↑w - 196608) / 4000) ^ 2 + (p.ofLp 2 - (↑z + ↑w - 196608) / 4000) ^ 2 ≤ (1733 * ↑w / 4000000) ^ 2 -/ linarith [s a,s b,s c,sq_nonneg (w:ℝ)]
 --> k : ¬cell (x + 2 ^ d) (y + 2 ^ d) (z + 2 ^ d) (1733 * 2 ^ d / 1000 + 1) (min j 95) % 2 = 0
 --> d0 : d = 0;  h : bad x y z = 0
 · unfold bad at h;/-> h : 1 + ZZ (if ↑x + ↑y + ↑z > 0 then 100 else 0) = 0 -/ omega
 --> k : ¬cell (x + 2 ^ d) (y + 2 ^ d) (z + 2 ^ d) (1733 * 2 ^ d / 1000 + 1) (min j 95) % 2 = 0
 --> d0 : ¬d = 0
 --> h : ∑ a ∈ range 2, ∑ b ∈ range 2, ∑ e ∈ range 2, tree (d - 1) (x + a * 2 ^ d) (y + b * 2 ^ d) (z + e * 2 ^ d) (cell (x + 2 ^ d) (y + 2 ^ d) (z + 2 ^ d) (1733 * 2 ^ d / 1000 + 1) (min j 95) / 2) = 0
 have s {t x} (h : Inn t x (2^d)) : ∃ a ∈ range 2, Inn t (x+a*2^d) (2^(d-1)) := by
  rw [show 2^d=2*2^(d-1) by rw [←pow_succ'];congr 1;omega] at h ⊢
  --> h : Inn t x (2 * 2 ^ (d - 1))  ⊢ ∃ a ∈ range 2, Inn t (x + a * (2 * 2 ^ (d - 1))) (2 ^ (d - 1))
  generalize 2^(d-1)=w at h ⊢
  --> w : ℕ;  h : Inn t x (2 * w)  ⊢ ∃ a ∈ range 2, Inn t (x + a * (2 * w)) w
  obtain ⟨u,v⟩ := h;push_cast at v
  --> h : ∑ a ∈ range 2, ∑ b ∈ range 2, ∑ e ∈ range 2, tree (d - 1) (x✝ + a * 2 ^ d) (y + b * 2 ^ d) (z + e * 2 ^ d) (cell (x✝ + 2 ^ d) (y + 2 ^ d) (z + 2 ^ d) (1733 * 2 ^ d / 1000 + 1) (min j 95) / 2) = 0
  --> u : ↑x ≤ t * 4000 + 196608;  v : t * 4000 + 196608 ≤ ↑x + 2 * (2 * ↑w)
  by_cases l : t*4000+196608 ≤ x+2*w
  --> l : t * 4000 + 196608 ≤ ↑x + 2 * ↑w
  · refine ⟨0,by simp,?_,?_⟩ <;> push_cast <;> linarith
  --> l : ¬t * 4000 + 196608 ≤ ↑x + 2 * ↑w
  · refine ⟨1,by simp,?_,?_⟩ <;> push_cast <;> linarith
 obtain ⟨a,a1,a2⟩ := s a;obtain ⟨b,b1,b2⟩ := s b;obtain ⟨c,c1,c2⟩ := s c
 --> a : ℕ;  a1 : a ∈ range 2;  a2 : Inn (p.ofLp 0) (x + a * 2 ^ d) (2 ^ (d - 1));  b : ℕ
 --> b1 : b ∈ range 2;  b2 : Inn (p.ofLp 1) (y + b * 2 ^ d) (2 ^ (d - 1));  c : ℕ;  c1 : c ∈ range 2
 --> c2 : Inn (p.ofLp 2) (z + c * 2 ^ d) (2 ^ (d - 1))
 simp only [sum_eq_zero_iff] at h
 --> h : ∀ i ∈ range 2, ∀ i_1 ∈ range 2, ∀ i_2 ∈ range 2, tree (d - 1) (x + i * 2 ^ d) (y + i_1 * 2 ^ d) (z + i_2 * 2 ^ d) … = 0
 exact H (d-1) (by omega) _ _ _ _ (h a a1 b b1 c c1) a2 b2 c2
lemma allg (R : ∀ A<36, ∀ k, |Rn A k| ≤ 15) (o : se 95+mu ≤ ∑ A ∈ range 36, dec (T2 A 95 1792)) (t : ∀ k<96, ∀ i<9216, tree 11 (i%96*4096) (i/96*4096) (k*4096) 80=0) : Good p := by
 by_cases h : ∀ k, |p k| ≤ 49
 --> h : ∀ (k : Fin 3), |p.ofLp k| ≤ 49
 · have s (k) : ∃ i<96, Inn (p k) (i*4096) (2^11) := by
    obtain ⟨a,b⟩ := abs_le.1 (h k)
    --> a : -49 ≤ p.ofLp k;  b : p.ofLp k ≤ 49
    have z : 0 ≤ (p k*4000+196608)/4096 := by linarith
    refine ⟨⌊(p k*4000+196608)/4096⌋₊,(Nat.floor_lt z).2 ?_,?_,?_⟩ <;> push_cast <;> linarith [Nat.floor_le z,Nat.lt_floor_add_one ((p k*4000+196608)/4096)]
   obtain ⟨a,a1,a2⟩ := s 0;obtain ⟨b,b1,b2⟩ := s 1;obtain ⟨c,c1,c2⟩ := s 2
   --> a : ℕ;  a1 : a < 96;  a2 : Inn (p.ofLp 0) (a * 4096) (2 ^ 11);  b : ℕ;  b1 : b < 96
   --> b2 : Inn (p.ofLp 1) (b * 4096) (2 ^ 11);  c : ℕ;  c1 : c < 96
   --> c2 : Inn (p.ofLp 2) (c * 4096) (2 ^ 11)
   have := t c c1 (a+96*b) (by omega)
   --> this : tree 11 ((a + 96 * b) % 96 * 4096) ((a + 96 * b) / 96 * 4096) (c * 4096) 80 = 0
   rw [show (a+96*b)%96=a by omega,show (a+96*b)/96=b by omega] at this
   --> this : tree 11 (a * 4096) (b * 4096) (c * 4096) 80 = 0
   exact treel T p0 _ _ _ _ _ this a2 b2 c2
 --> h : ¬∀ (k : Fin 3), |p.ofLp k| ≤ 49
 push Not at h;obtain ⟨k,h⟩ := h
 --> k : Fin 3;  h : 49 < |p.ofLp k|
 have f (A) (a : A ∈ range 36) : 120000 ≤ ix (p-Rn A) := Nat.le_floor (by
  --> A : ℕ;  a : A ∈ range 36  ⊢ ↑120000 ≤ ‖p - Rn A‖ * 4000
  have : |p k-Rn A k| ≤ ‖p-Rn A‖ := PiLp.norm_apply_le (p-Rn A) k
  push_cast;/-> ⊢ 120000 ≤ ‖p - Rn A‖ * 4000 -/ linarith [R A (mem_range.1 a) k,abs_sub_abs_le_abs_sub (p k) (Rn A k)])
 have g (A a) : ¬ix (p-Rn A)<12800 := not_lt.2 (le_trans (by norm_num) (f A a))
 refine good (j:=95) (by omega) 1 0 0 one_pos (by simp) ?_ ?_ ?_
 --> ⊢ 1 ≤ 1 + ∑ A ∈ range 36, ch A 96 (p - Rn A)
 · rw [sum_eq_zero fun A a => by simp [ch,wx,g A a]];/-> ⊢ 1 ≤ 1 + 0 -/ simp
 --> ⊢ 0 ≤ ∑ A ∈ range 36, ch A 95 (p - Rn A) - se 95 - mu
 · have : ∑ A ∈ range 36, dec (T2 A 95 1792) ≤ ∑ A ∈ range 36, ch A 95 (p-Rn A) := sum_le_sum fun A a => by
    --> A : ℕ;  a : A ∈ range 36  ⊢ dec (T2 A 95 1792) ≤ ch A 95 (p - Rn A)
    have l := T2l T (j:=95) (mem_range.1 a) (by omega) (p0 A)
    --> l : dec (T2 A 95 (min (ix (p - Rn A) / 64) 1792)) ≤ ch A 95 (p - Rn A)
    rwa [min_eq_right (by have := f A a;omega)] at l
   linarith
 --> ⊢ ‖∑ A ∈ range 36, Fx A (p - Rn A) • (p - Rn A)‖ ≤ 0
 · rw [sum_eq_zero fun A a => by simp [Fx,g A a]];/-> ⊢ ‖0‖ ≤ 0 -/ simp
end
section
variable {n : ℕ}
def ins (i : Fin (n+1)) (r : Cf n) (y : Space) : Cf (n+1) := Fin.insertNth i y r
def ie (i : Fin (n+1)) : Cf n×Space ≃ᵐ Cf (n+1) := MeasurableEquiv.prodComm.trans (MeasurableEquiv.piFinSuccAbove (fun _ => Space) i).symm
lemma iem (i : Fin (n+1)) : MeasurePreserving (ie i) (volume.prod volume) volume := (volume_preserving_piFinSuccAbove (fun _ => Space) i).symm.comp Measure.measurePreserving_swap
lemma fib {F : Cf (n+1) → ℝ} {v} (h : HI volume F v) (i) : HI (volume.prod volume) (fun p : Cf n×Space => F (ins i p.1 p.2)) v := h.comp (iem i)
lemma pauli {ψ : Cf (n+1) → ℝ} {g : Space → ℝ} {γ} (c : Continuous ψ) (hψ : HI volume (fun x => ψ x^2) 1) (m : AEStronglyMeasurable g volume) (hg : HI volume (fun x => g x^2) γ) (P : Pauli 74 ψ) : ∃ v ≤ 2*γ, HI volume (fun r => ∑ i, (∫ y, g y*ψ (ins i r y))^2) v := by
 let μ : Measure (Cf (n+1)×Space) := volume.prod volume
 let Ψ (p : Cf (n+1)×Space) := ψ p.1*g p.2
 let τ (i) (p : Cf (n+1)×Space) : Cf (n+1)×Space := (Function.update p.1 i p.2,p.1 i)
 let e (i : Fin (n+1)) : Cf n×Space×Space ≃ᵐ Cf (n+1)×Space := MeasurableEquiv.prodAssoc.symm.trans ((ie i).prodCongr (.refl _))
 have ee (i p) : e i p=(ins i p.1 p.2.1,p.2.2) := rfl
 have em (i) : MeasurePreserving (e i) (volume.prod (volume.prod volume)) μ := ((iem i).prod (.id volume)).comp (measurePreserving_prodAssoc volume volume volume).symm
 have tm (i) : MeasurePreserving (τ i) μ μ := by
  have : τ i=(e i ∘ Prod.map id Prod.swap) ∘ (e i).symm := by
   funext p;obtain ⟨q,rfl⟩ := (e i).surjective p
   --> q : Cf n × Space × Space
   --> ⊢ τ i ((e i) q) = ((⇑(e i) ∘ Prod.map id Prod.swap) ∘ ⇑(e i).symm) ((e i) q)
   simp only [Function.comp,MeasurableEquiv.symm_apply_apply];/-> ⊢ τ i ((e i) q) = (e i) (Prod.map id Prod.swap q) -/ simp [ee,τ,ins]
  rw [this];/-> ⊢ MeasurePreserving ((⇑(e i) ∘ Prod.map id Prod.swap) ∘ ⇑(e i).symm) μ μ -/ exact ((em i).comp ((MeasurePreserving.id volume).prod Measure.measurePreserving_swap)).comp (em i).symm
 have N : HI μ (fun p => Ψ p^2) γ := (hψ.prod hg).to (fun p => (mul_pow ..).symm) (one_mul _)
 have L : MemLp Ψ 2 μ := (memLp_two_iff_integrable_sq (c.aestronglyMeasurable.comp_fst.mul m.comp_snd)).2 N.1
 have X (i) : ∃ v, HI μ (fun p => Ψ p*Ψ (τ i p)) v := ⟨_,hi (L.integrable_mul (L.comp_measurePreserving (tm i)))⟩
 choose v hv using X
 --> v : Fin (n + 1) → ℝ;  hv : ∀ (i : Fin (n + 1)), HI μ (fun p => Ψ p * Ψ (τ i p)) (v i)
 have B (s : Finset (Fin (n+1))) (hs : ∀ i ∈ s, ∀ j ∈ s, (i.val<74 ↔ j.val<74)) : ∑ i ∈ s, v i ≤ γ := by
  have Y (i) (a : i ∈ s) (j) (b : j ∈ s) : HI μ (fun p => Ψ (τ i p)*Ψ (τ j p)) ((if i=j then γ+v j else 0)-v j) := by
   split_ifs with h
   --> h : i = j  ⊢ HI μ (fun p => Ψ (τ i p) * Ψ (τ j p)) (γ + v j - v j)
   · subst h;/-> b : i ∈ s  ⊢ HI μ (fun p => Ψ (τ i p) * Ψ (τ i p)) (γ + v i - v i) -/ exact (N.comp (tm i)).to (fun _ => sq _) (by ring)
   --> h : ¬i = j  ⊢ HI μ (fun p => Ψ (τ i p) * Ψ (τ j p)) (0 - v j)
   refine (((hv j).comp (tm i)).mul (-1)).to (fun p => ?_) (by ring)
   --> p : Cf (n + 1) × Space  ⊢ -1 * (Ψ (τ i p) * Ψ (τ j (τ i p))) = Ψ (τ i p) * Ψ (τ j p)
   have : τ j (τ i p)=((τ j p).1 ∘ Equiv.swap i j,(τ j p).2) := by
    refine Prod.ext (funext fun k => ?_) ?_ <;> simp only [τ,Function.comp,Function.update_apply,Equiv.swap_apply_def] <;> grind
   rw [this];simp only [Ψ,P i j h (hs i a j b)];/-> ⊢ -1 * (ψ (τ i p).1 * g (τ i p).2 * (-ψ (τ j p).1 * g (τ j p).2)) = ψ (τ i p).1 * g (τ i p).2 * (ψ (τ j p).1 * g (τ j p).2) -/ ring
  have := ((N.sub ((HI.sum s fun i _ => hv i).mul 2)).add (HI.sum s fun i a => HI.sum s (Y i a))).nn fun p => by
   --> p : Cf (n + 1) × Space
   --> ⊢ 0 ≤ Ψ p ^ 2 - 2 * ∑ i ∈ s, Ψ p * Ψ (τ i p) + ∑ i ∈ s, ∑ i_1 ∈ s, Ψ (τ i p) * Ψ (τ i_1 p)
   simp only [←mul_sum,←sum_mul];/-> ⊢ 0 ≤ Ψ p ^ 2 - 2 * (Ψ p * ∑ i ∈ s, Ψ (τ i p)) + (∑ i ∈ s, Ψ (τ i p)) * ∑ i ∈ s, Ψ (τ i p) -/ linarith [sq_nonneg (Ψ p-∑ i ∈ s, Ψ (τ i p))]
  --> this : 0 ≤ γ - 2 * ∑ i ∈ s, v i + ∑ i ∈ s, ∑ i_1 ∈ s, ((if i = i_1 then γ + v i_1 else 0) - v i_1)
  simp [sum_add_distrib] at this
  --> this : 0 ≤ γ - 2 * ∑ i ∈ s, v i + (↑(#s) * γ + ∑ i ∈ s, v i - ↑(#s) * ∑ i ∈ s, v i)
  have z : (0:ℝ) ≤ s.card := by positivity
  by_contra! l;/-> l : γ < ∑ i ∈ s, v i  ⊢ False -/ nlinarith
 refine ⟨∑ i, v i,?_,HI.sum _ fun i _ => ((hv i).comp (em i)).left.to (fun r => ?_) rfl⟩
 --> ⊢ ∑ i, v i ≤ 2 * γ
 · rw [←sum_filter_add_sum_filter_not univ fun i : Fin (n+1) => i.val<74,two_mul]
   --> ⊢ ∑ x with ↑x < 74, v x + ∑ x with ¬↑x < 74, v x ≤ γ + γ
   refine add_le_add (B _ ?_) (B _ ?_) <;> simp only [mem_filter] <;> intro i a j b <;> omega
 --> i : Fin (n + 1);  x✝ : i ∈ univ;  r : Cf n
 --> ⊢ ∫ (y : Space × Space), Ψ ((e i) (r, y)) * Ψ (τ i ((e i) (r, y))) ∂volume.prod volume = …
 · rw [sq,←integral_prod_mul];congr 1;ext p;simp [ee,Ψ,τ,ins];/-> p : Space × Space  ⊢ ψ (i.insertNth p.1 r) * g p.2 * (ψ (i.insertNth p.2 r) * g p.1) = g p.1 * ψ (i.insertNth p.1 r) * (g p.2 * ψ (i.insertNth p.2 r)) -/ ring
lemma insd (i : Fin (n+1)) (r y) : HasFDerivAt (ins i r) (ContinuousLinearMap.single ℝ (fun _ => Space) i) y ∧ ContDiff ℝ 1 (ins i r) := by
 have : ins i r=fun y => ins i r 0+ContinuousLinearMap.single ℝ (fun _ => Space) i y := by
  funext y j;/-> j : Fin (n + 1)  ⊢ ins i r y j = (ins i r 0 + (ContinuousLinearMap.single ℝ (fun x => Space) i) y) j -/ induction j using Fin.succAboveCases i <;> simp [ins]
 --> this : ins i r = fun y => ins i r 0 + (ContinuousLinearMap.single ℝ (fun x => Space) i) y
 rw [this];/-> ⊢ HasFDerivAt (fun y => ins i r 0 + … y) (ContinuousLinearMap.single ℝ (fun x => Space) i) y ∧ ContDiff ℝ 1 fun y => ins i r 0 + (ContinuousLinearMap.single ℝ (fun x => Space) i) y -/ exact ⟨(ContinuousLinearMap.hasFDerivAt _).const_add _,contDiff_const.add (ContinuousLinearMap.contDiff _)⟩
lemma aene (i j : Fin (n+1)) : ∀ᵐ x : Cf (n+1), j≠i → x i≠x j := by
 by_cases h : j=i
 --> h : j = i
 · simp [h]
 --> h : ¬j = i
 obtain ⟨j,rfl⟩ := Fin.exists_succAbove_eq h
 --> j : Fin n;  h : ¬i.succAbove j = i
 --> ⊢ ∀ᵐ (x : Cf (n + 1)), i.succAbove j ≠ i → x i ≠ x (i.succAbove j)
 have : ∀ᵐ p : Cf n×Space ∂volume.prod volume, p.2≠p.1 j := (Measure.ae_prod_iff_ae_ae (measurableSet_eq_fun (by fun_prop) (by fun_prop)).compl).2 (.of_forall fun r => volume.ae_ne (r j))
 exact ((iem i).symm.quasiMeasurePreserving.ae this).mono fun x h _ => h
lemma dom {f w : Cf n → ℝ} (c : Continuous f) (s : HasCompactSupport f) (h : Integrable fun x => w x*∏ k, G 1 0 (x k)) : Integrable fun x => w x*f x := by
 have p (x : Cf n) : (∏ k, G 1 0 (x k))≠0 := by unfold G Ga;/-> ⊢ ∏ k, Real.exp (-‖x k - 0‖ ^ 2 / 1) / √(Real.pi * 1) ^ 3 ≠ 0 -/ positivity
 have d : Continuous fun x : Cf n => f x*(∏ k, G 1 0 (x k))⁻¹ := c.mul (Continuous.inv₀ (by unfold G Ga;fun_prop) p)
 obtain ⟨C,b⟩ := d.bounded_above_of_compact_support s.mul_right
 --> C : ℝ;  b : ∀ (x : Cf n), ‖f x * (∏ k, G 1 0 (x k))⁻¹‖ ≤ C
 exact (h.bdd_mul d.aestronglyMeasurable (.of_forall b)).congr (.of_forall fun x => by have := p x;dsimp only;/-> x : Cf n;  this : ∏ k, G 1 0 (x k) ≠ 0  ⊢ f x * (∏ k, G 1 0 (x k))⁻¹ * (w x * ∏ k, G 1 0 (x k)) = w x * f x -/ field_simp)
lemma dom1 {f : Cf n → ℝ} (c : Continuous f) (s : HasCompactSupport f) (i) : Integrable fun x : Cf n => Vn (x i)*f x := by
 refine dom c s ((HI.sum (range 36) fun A _ => (pi1 _ _ (fun _ => Gi one_pos 0) i (GC one_pos 0 (Rn A))).mul (ZZ A)).to (fun x => ?_) rfl).1
 --> x : Cf n
 --> ⊢ ∑ i_1 ∈ range 36, ↑(ZZ i_1) * (G 1 0 (x i) / ‖x i - Rn i_1‖ * ∏ k ∈ univ.erase i, G 1 0 (x k)) = Vn (x i) * ∏ k, G 1 0 (x k)
 rw [Vn,sum_mul,←mul_prod_erase _ _ (mem_univ i)];/-> ⊢ … = ∑ i_1 ∈ range 36, ↑(ZZ i_1) / ‖x i - Rn i_1‖ * (G 1 0 (x i) * ∏ x_1 ∈ univ.erase i, G 1 0 (x x_1)) -/ exact sum_congr rfl fun _ _ => by ring
lemma dom2 {f : Cf (n+2) → ℝ} (c : Continuous f) (s : HasCompactSupport f) (i j) : Integrable fun x : Cf (n+2) => 1/‖x i-x j‖*f x := by
 by_cases h : j=i
 --> h : j = i
 · simp [h]
 --> h : ¬j = i
 exact dom c s ((pi2 _ _ (fun _ => Gi one_pos 0) i j h (GGC one_pos one_pos 0 0)).to (fun x => by ring) rfl).1
lemma cutoff {ψ V : Cf n → ℝ} {N v b : ℝ} {K : Fin n → Fin 3 → ℝ} (s : ContDiff ℝ (⊤:ℕ∞) ψ) (P : Pauli 74 ψ) (N0 : 0<N) (hN : HI volume (fun x => ψ x^2) N) (hV : HI volume (fun x => V x*ψ x^2) v) (hK : ∀ i k, HI volume (fun x => PD ψ i k x^2) (K i k)) (l : (∑ i, ∑ k, K i k)/2+v<b*N) : ∃ f : Cf n → ℝ, (ContDiff ℝ (⊤:ℕ∞) f ∧ HasCompactSupport f ∧ Pauli 74 f ∧ ∫ x, f x^2=1) ∧ ∫ x, (∑ i, ∑ k, PD f i k x^2)/2+V x*f x^2<b := by
 let B : ContDiffBump (0:Space) := ⟨1,2,one_pos,one_lt_two⟩
 let χ (x : Cf n) := ∏ i, B (x i)
 have χs : ContDiff ℝ (⊤:ℕ∞) χ := contDiff_prod fun i _ => B.contDiff.comp (contDiff_apply ℝ Space i)
 have χc : HasCompactSupport χ := .intro (isCompact_univ_pi fun _ => B.hasCompactSupport) fun x h => by
  --> x : Cf n;  h : x ∉ Set.univ.pi fun x => tsupport ↑B  ⊢ χ x = 0
  rw [Set.mem_univ_pi,not_forall] at h;obtain ⟨i,h⟩ := h;/-> i : Fin n;  h : x i ∉ tsupport ↑B -/ exact prod_eq_zero (mem_univ i) (image_eq_zero_of_notMem_tsupport h)
 have χ0 : χ 0=1 := prod_eq_one fun i _ => B.one_of_mem_closedBall (by simp [B])
 have χp (t : ℝ) (x : Cf n) (i j) : χ (t•(x ∘ Equiv.swap i j))=χ (t•x) := Equiv.prod_comp (Equiv.swap i j) fun k => B (t•x k)
 clear_value χ
 have DC {w F : Cf n → ℝ} {v} (c : Continuous w) (s : HasCompactSupport w) (h : HI volume F v) : ∃ I : ℝ → ℝ, Continuous I ∧ I 0=w 0*v ∧ ∀ t, HI volume (fun x => w (t•x)*F x) (I t) := by
  obtain ⟨C,b⟩ := c.bounded_above_of_compact_support s
  --> l : (∑ i, ∑ k, K i k) / 2 + v✝ < b✝ * N;  C : ℝ;  b : ∀ (x : Cf n), ‖w x‖ ≤ C
  have i (t : ℝ) : Integrable fun x => w (t•x)*F x := h.1.bdd_mul (Continuous.aestronglyMeasurable (by fun_prop)) (.of_forall fun x => b _)
  exact ⟨_,continuous_of_dominated (fun t => (i t).1) (fun t => .of_forall fun x => by rw [norm_mul];exact mul_le_mul_of_nonneg_right (b _) (norm_nonneg _)) (h.1.norm.const_mul C) (.of_forall fun x => by fun_prop),by simp [integral_const_mul,h.2],fun t => hi (i t)⟩
 have pc {f : Cf n → ℝ} (h : ContDiff ℝ (⊤:ℕ∞) f) (i k) : Continuous (PD f i k) := (h.continuous_fderiv (by simp)).clm_apply continuous_const
 have cc := χs.continuous
 --> cc : Continuous χ
 obtain ⟨a,ac,a0,ah⟩ := DC (cc.mul cc) χc.mul_right hN
 --> a : ℝ → ℝ;  ac : Continuous a;  a0 : a 0 = (χ * χ) 0 * N
 --> ah : ∀ (t : ℝ), HI volume (fun x => (χ * χ) (t • x) * ψ x ^ 2) (a t)
 obtain ⟨u,uc,u0,uh⟩ := DC (cc.mul cc) χc.mul_right hV
 --> u : ℝ → ℝ;  uc : Continuous u;  u0 : u 0 = (χ * χ) 0 * v
 --> uh : ∀ (t : ℝ), HI volume (fun x => (χ * χ) (t • x) * (V x * ψ x ^ 2)) (u t)
 have X (i k) : ∃ I : ℝ → ℝ, Continuous I ∧ I 0=K i k ∧ ∀ t : ℝ, HI volume (fun x => (χ (t•x)*PD ψ i k x+t*PD χ i k (t•x)*ψ x)^2) (I t) := by
  obtain ⟨p,p1,p2,p3⟩ := DC (cc.mul cc) χc.mul_right (hK i k)
  --> p : ℝ → ℝ;  p1 : Continuous p;  p2 : p 0 = (χ * χ) 0 * K i k
  --> p3 : ∀ (t : ℝ), HI volume (fun x => (χ * χ) (t • x) * PD ψ i k x ^ 2) (p t)
  obtain ⟨q,q1,-,q3⟩ := DC (cc.mul (pc χs i k)) χc.mul_right (hi (((memLp_two_iff_integrable_sq s.continuous.aestronglyMeasurable).2 hN.1).integrable_mul ((memLp_two_iff_integrable_sq (pc s i k).aestronglyMeasurable).2 (hK i k).1)))
  --> q : ℝ → ℝ;  q1 : Continuous q
  --> q3 : ∀ (t : ℝ), HI volume (fun x => (χ * PD χ i k) (t • x) * (ψ * PD ψ i k) x) (q t)
  obtain ⟨r,r1,-,r3⟩ := DC ((pc χs i k).mul (pc χs i k)) (χc.fderiv_apply ℝ _).mul_right hN
  --> r : ℝ → ℝ;  r1 : Continuous r
  --> r3 : ∀ (t : ℝ), HI volume (fun x => (PD χ i k * PD χ i k) (t • x) * ψ x ^ 2) (r t)
  exact ⟨fun t => p t+2*t*q t+t^2*r t,by fun_prop,by simp [p2,χ0],fun t => (((p3 t).add ((q3 t).mul (2*t))).add ((r3 t).mul (t^2))).to (fun x => by simp only [Pi.mul_apply];ring) rfl⟩
 choose I Ic I0 Ih using X
 --> I : Fin n → Fin 3 → ℝ → ℝ;  Ic : ∀ (i : Fin n) (k : Fin 3), Continuous (I i k)
 --> I0 : ∀ (i : Fin n) (k : Fin 3), I i k 0 = K i k
 --> Ih : ∀ (i : Fin n) (k : Fin 3) (t : ℝ), HI volume (fun x => (χ (t • x) * PD ψ i k x + t * PD χ i k (t • x) * ψ x) ^ 2) (I i k t)
 have e1 : ∀ᶠ t in 𝓝 (0:ℝ), 0<a t := continuousAt_const.eventually_lt ac.continuousAt (by simpa [a0,χ0])
 have e2 : ∀ᶠ t in 𝓝 (0:ℝ), (∑ i, ∑ k, I i k t)/2+u t<b*a t := ContinuousAt.eventually_lt (Continuous.continuousAt (by fun_prop)) (by fun_prop) (by simpa [a0,χ0,u0,I0])
 obtain ⟨t,t0,p,q⟩ := (e1.and e2).exists_gt
 --> t : ℝ;  t0 : 0 < t;  p : 0 < a t;  q : (∑ i, ∑ k, I i k t) / 2 + u t < b * a t
 obtain ⟨c,hc⟩ : ∃ c : ℝ, c^2=(a t)⁻¹ := ⟨_,Real.sq_sqrt (by positivity)⟩
 have D (i k x) : PD (fun x => c*(χ (t•x)*ψ x)) i k x=c*(χ (t•x)*PD ψ i k x+t*PD χ i k (t•x)*ψ x) := by
  have d : HasFDerivAt (fun x => χ (t•x)) _ x := (χs.differentiable (by simp) (t•x)).hasFDerivAt.comp x ((hasFDerivAt_id x).const_smul t)
  --> d : HasFDerivAt (fun x => χ (t • x)) (fderiv ℝ χ (t • x) ∘SL (t • ContinuousLinearMap.id ℝ (Cf n))) x
  unfold PD;rw [((d.fun_mul (s.differentiable (by simp) x).hasFDerivAt).const_mul c).fderiv];simp [-mul_eq_mul_left_iff];/-> ⊢ c * (χ (t • x) * (fderiv ℝ ψ x) (Pi.single i (EuclideanSpace.single k 1))) + c * (ψ x * (t * (fderiv ℝ χ (t • x)) (Pi.single i (EuclideanSpace.single k 1)))) = c * (χ (t • x) * (fderiv ℝ ψ x) (Pi.single i (EuclideanSpace.single k 1)) + t * (fderiv ℝ χ (t • x)) (Pi.single i (EuclideanSpace.single k 1)) * ψ x) -/ ring
 refine ⟨fun x => c*(χ (t•x)*ψ x),⟨by fun_prop,(χc.comp_smul t0.ne').mul_right.mul_left,fun i j a b x => by simp only [χp,P i j a b];ring,(((ah t).mul (c^2)).to (fun x => by simp only [Pi.mul_apply];ring) (by rw [hc];field_simp)).2⟩,?_⟩
 --> ⊢ ∫ (x : Cf n), (∑ i, ∑ k, PD (fun x => c * (χ (t • x) * ψ x)) i k x ^ 2) / 2 + V x * (fun x => c * (χ (t • x) * ψ x)) x ^ 2 < b
 refine lt_of_eq_of_lt (((((HI.sum univ fun i _ => HI.sum univ fun k _ => Ih i k t).mul (1/2)).add (uh t)).mul (c^2)).to (fun x => ?_) rfl).2 ?_
 --> x : Cf n
 --> ⊢ c ^ 2 * (1 / 2 * ∑ i, ∑ i_1, (χ (t • x) * PD ψ i i_1 x + t * PD χ i i_1 (t • x) * ψ x) ^ 2 + (χ * χ) (t • x) * (V x * ψ x ^ 2)) = …
 · simp only [D,mul_pow,←mul_sum,Pi.mul_apply];/-> ⊢ c ^ 2 * (… + χ (t • x) * χ (t • x) * (V x * ψ x ^ 2)) = (c ^ 2 * ∑ i, ∑ i_1, (χ (t • x) * PD ψ i i_1 x + t * PD χ i i_1 (t • x) * ψ x) ^ 2) / 2 + V x * (c ^ 2 * (χ (t • x) ^ 2 * ψ x ^ 2)) -/ ring
 --> ⊢ c ^ 2 * (1 / 2 * ∑ i, ∑ i_1, I i i_1 t + u t) < b
 · rw [hc,inv_mul_lt_iff₀ p];/-> ⊢ 1 / 2 * ∑ i, ∑ i_1, I i i_1 t + u t < a t * b -/ linarith
end
def Um' (p : Space) := (range 96).sup' (by simp) fun j => Uj j p
lemma Umc : Continuous Um' := Continuous.finset_sup'_apply _ fun j _ => by unfold Uj pot Ph boys;fun_prop
lemma ons (T : TF) {n} (x : Cf n) (h : ∀ i j, j≠i → x i≠x j) : ∑ i, Um' (x i)-EB/2 ≤ (∑ i, ∑ j, 1/‖x i-x j‖)/2 := by
 have X (i) : ∃ j ∈ range 96, Um' (x i)=Uj j (x i) := exists_mem_eq_sup' _ _
 choose J a b using X
 --> J : Fin n → ℕ;  a : ∀ (i : Fin n), J i ∈ range 96;  b : ∀ (i : Fin n), Um' (x i) = Uj (J i) (x i)
 have s (i) := T.2.1 _ (mem_range.1 (a i))
 --> s : ∀ (i : Fin n), 0 < sj (J i)
 have P := Ppsd ((univ : Finset (Fin n)).disjSum (range 36 ×ˢ range 12)) (Sum.elim (fun i => sj (J i)) fun p => sk p.2) (Sum.elim (fun _ => -1) fun p => cc p.1 p.2) (Sum.elim x fun p => Rn p.1) (by
  --> ⊢ ∀ i ∈ univ.disjSum (range 36 ×ˢ range 12), 0 < Sum.elim (fun i => sj (J i)) (fun p => sk p.2) i
  rintro (i|p) h;exact s i;/-> p : ℕ × ℕ;  h : Sum.inr p ∈ univ.disjSum (range 36 ×ˢ range 12)  ⊢ 0 < Sum.elim (fun i => sj (J i)) (fun p => sk p.2) (Sum.inr p) -/ exact (T.1 _ (mem_range.1 (mem_product.1 (inr_mem_disjSum.1 h)).2)).1)
 --> P : 0 ≤ ∑ i ∈ univ.disjSum (range 36 ×ˢ range 12), ∑ j ∈ univ.disjSum (range 36 ×ˢ range 12), Sum.elim (fun x => -1) (fun p => cc p.1 p.2) i * Sum.elim (fun x => -1) (fun p => cc p.1 p.2) j * Ph (Sum.elim (fun i => sj (J i)) (fun p => sk p.2) i + Sum.elim (fun i => sj (J i)) (fun p => sk p.2) j) (‖Sum.elim x (fun p => Rn p.1) i - Sum.elim x (fun p => Rn p.1) j‖ ^ 2)
 simp only [sum_disjSum,Sum.elim_inl,Sum.elim_inr,sum_add_distrib,sum_product,←dde] at P
 rw [←EB] at P
 --> P : 0 ≤ ∑ x_1, ∑ x_2, -1 * -1 * Ph (sj (J x_1) + sj (J x_2)) (‖x x_1 - x x_2‖ ^ 2) + ∑ x_1 ∈ range 36, ∑ x_2 ∈ range 12, ∑ x_3, cc x_1 x_2 * -1 * Ph (sk x_2 + sj (J x_3)) (‖Rn x_1 - x x_3‖ ^ 2) + (∑ x_1, ∑ x_2 ∈ range 36, ∑ x_3 ∈ range 12, -1 * cc x_2 x_3 * Ph (sj (J x_1) + sk x_3) (‖x x_1 - Rn x_2‖ ^ 2) + EB)
 simp only [mul_neg,neg_mul,one_mul,mul_one,neg_neg,sum_neg_distrib,sum_comm (s:=range _) (t:=(univ : Finset (Fin n))),add_comm (sk _) (sj _),norm_sub_rev (Rn _) (x _)] at P
 --> P : 0 ≤ ∑ x_1, ∑ x_2, … + -∑ y, ∑ x_1 ∈ range 36, ∑ x_2 ∈ range 12, cc x_1 x_2 * Ph (sj (J y) + sk x_2) (‖x y - Rn x_1‖ ^ 2) + (-∑ x_1, ∑ x_2 ∈ range 36, ∑ x_3 ∈ range 12, cc x_2 x_3 * … + EB)
 have Q : ∑ i, ∑ j, Ph (sj (J i)+sj (J j)) (‖x i-x j‖^2) ≤ ∑ i, ∑ j, (1/‖x i-x j‖+if j=i then 2*se (J i) else 0) := by
  refine sum_le_sum fun i _ => sum_le_sum fun j _ => ?_
  --> i : Fin n;  x✝¹ : i ∈ univ;  j : Fin n;  x✝ : j ∈ univ
  --> ⊢ Ph (sj (J i) + sj (J j)) (‖x i - x j‖ ^ 2) ≤ 1 / ‖x i - x j‖ + if j = i then 2 * se (J i) else 0
  split_ifs with e
  --> e : j = i  ⊢ Ph (sj (J i) + sj (J j)) (‖x i - x j‖ ^ 2) ≤ 1 / ‖x i - x j‖ + 2 * se (J i)
  · simp [e,se];/-> ⊢ Ph (sj (J i) + sj (J i)) 0 ≤ 2 * (Ph (sj (J i) + sj (J i)) 0 / 2) -/ linarith
  --> e : ¬j = i  ⊢ Ph (sj (J i) + sj (J j)) (‖x i - x j‖ ^ 2) ≤ 1 / ‖x i - x j‖ + 0
  · rw [add_zero];/-> ⊢ Ph (sj (J i) + sj (J j)) (‖x i - x j‖ ^ 2) ≤ 1 / ‖x i - x j‖ -/ exact Phle (add_pos (s i) (s j)) (norm_sub_pos_iff.2 (h i j e))
 simp only [sum_add_distrib,sum_ite_eq',mem_univ,if_true,←mul_sum] at Q
 --> Q : ∑ i, ∑ j, Ph (sj (J i) + sj (J j)) (‖x i - x j‖ ^ 2) ≤ ∑ x_1, ∑ x_2, 1 / ‖x x_1 - x x_2‖ + 2 * ∑ i, se (J i)
 simp only [b,Uj,pot,sum_sub_distrib];/-> ⊢ ∑ x_1, ∑ A ∈ range 36, ∑ k ∈ range 12, cc A k * Ph (sj (J x_1) + sk k) (‖x x_1 - Rn A‖ ^ 2) - ∑ x, se (J x) - EB / 2 ≤ (∑ i, ∑ j, 1 / ‖x i - x j‖) / 2 -/ linarith
lemma uint {n} {U : Space → ℝ} {f : Cf n → ℝ} (u : Continuous U) (s : Continuous f) (c : HasCompactSupport f) (i) : Integrable fun x : Cf n => U (x i)*f x := ((u.comp (continuous_apply i)).mul s).integrable_of_hasCompactSupport c.mul_left
lemma Ul {j} (a : j<96) (y) : Uj j y ≤ Um' y := le_sup' (fun j => Uj j y) (mem_range.2 a)
attribute [local irreducible] Um' Gf dns
lemma atom2 {A} (F : RF A) {f} (h : ContDiff ℝ 1 f) : ∃ e, HI volume (fun x => dns A (x-Rn A) (f x) fun k => pd f k x) e ∧ 0 ≤ e+∑ a, ∑ k ∈ range 3, (∫ x, Gf A a k (x-Rn A)*f x)^2 := by
 obtain ⟨e,p,q⟩ := atom F (f:=fun x => f (x+Rn A)) (by fun_prop)
 --> e : ℝ;  p : HI volume (fun x => dns A x (f (x + Rn A)) fun k => pd (fun x => f (x + Rn A)) k x) e
 --> q : 0 ≤ e + ∑ a, ∑ k ∈ range 3, (∫ (x : Space), Gf A a k x * f (x + Rn A)) ^ 2
 refine ⟨e,(p.comp (measurePreserving_sub_right volume (Rn A))).to (fun x => by simp only [pd,fderiv_comp_add_right,sub_add_cancel]) rfl,?_⟩
 --> ⊢ 0 ≤ e + ∑ a, ∑ k ∈ range 3, (∫ (x : Space), Gf A a k (x - Rn A) * f x) ^ 2
 have z (a k) := integral_add_right_eq_self (μ:=volume) (fun x => Gf A a k (x-Rn A)*f x) (Rn A)
 --> z : ∀ (a : Fin 4) (k : ℕ), ∫ (x : Space), Gf A a k (x + Rn A - Rn A) * f (x + Rn A) = ∫ (x : Space), Gf A a k (x - Rn A) * f x
 simp only [add_sub_cancel_right] at z
 --> z : ∀ (a : Fin 4) (k : ℕ), ∫ (x : Space), Gf A a k x * f (x + Rn A) = ∫ (x : Space), Gf A a k (x - Rn A) * f x
 simpa only [z] using q
lemma lower (T : TF) (F : ∀ A<36, RF A) (g : ∀ᵐ p : Space, Good p) {n : ℕ} (hn : (n:ℝ)=146) {ψ : Cf (n+2) → ℝ} (s : ContDiff ℝ 1 ψ) (c : HasCompactSupport ψ) (P : Pauli 74 ψ) (N : ∫ x, ψ x^2=1) : LB ≤ ∫ x, (∑ i, ∑ k, PD ψ i k x^2)/2+Vt x*ψ x^2 := by
 have s2 : Continuous fun x => ψ x^2 := s.continuous.pow 2
 have c2 : HasCompactSupport fun x => ψ x^2 := c.comp_left (g:=fun t : ℝ => t^2) (by simp)
 have N : HI volume (fun x => ψ x^2) 1 := ⟨s2.integrable_of_hasCompactSupport c2,N⟩
 have K (i k) : Integrable fun x => PD ψ i k x^2 := by
  have a : Continuous (PD ψ i k) := (s.continuous_fderiv (by simp)).clm_apply continuous_const
  have b : HasCompactSupport (PD ψ i k) := c.fderiv_apply ℝ _
  simp only [sq];/-> ⊢ Integrable (fun x => PD ψ i k x * PD ψ i k x) volume -/ exact (a.mul a).integrable_of_hasCompactSupport b.mul_left
 have U (i) : Integrable fun x : Cf (n+2) => Um' (x i)*ψ x^2 := uint Umc s2 c2 i
 have X (i) : ∃ e, HI volume (fun x => (∑ k, PD ψ i k x^2)/2+(Um' (x i)-Vn (x i)-mu)*ψ x^2) e := ⟨_,(((((HI.sum univ fun k _ => hi (K i k)).mul (1/2)).add (hi (U i))).sub (hi (dom1 s2 c2 i))).sub (N.mul mu)).to (fun x => by ring) rfl⟩
 choose e he using X
 --> e : Fin (n + 2) → ℝ
 --> he : ∀ (i : Fin (n + 2)), HI volume (fun x => (∑ k, PD ψ i k x ^ 2) / 2 + (Um' (x i) - Vn (x i) - mu) * ψ x ^ 2) (e i)
 choose v vl hv using fun A a k => pauli (g:=fun y => Gf A a k (y-Rn A)) s.continuous N (by simpa using ((Gf1 A a k (fun _ => 1) continuous_const).comp (measurePreserving_sub_right volume (Rn A))).1.1) ((Gf2 A a k).comp (measurePreserving_sub_right volume (Rn A))) P
 --> v : ℕ → Fin 4 → ℕ → ℝ;  vl : ∀ (A : ℕ) (a : Fin 4) (k : ℕ), v A a k ≤ 2 * trc A (min (↑a) 1) k
 --> hv : ∀ (A : ℕ) (a : Fin 4) (k : ℕ), HI volume (fun r => ∑ i, (∫ (y : Space), Gf A a k (y - Rn A) * ψ (ins i r y)) ^ 2) (v A a k)
 have O (i) : ∀ᵐ r : Cf (n+1), 0 ≤ (∫ y, (∑ k, PD ψ i k (ins i r y)^2)/2+(Um' (ins i r y i)-Vn (ins i r y i)-mu)*ψ (ins i r y)^2)+∑ A ∈ range 36, ∑ a, ∑ k ∈ range 3, (∫ y, Gf A a k (y-Rn A)*ψ (ins i r y))^2 := by
  filter_upwards [(fib (he i) i).1.prod_right_ae] with r I
  --> r : Cf (n + 1)
  --> I : Integrable (fun y => (∑ k, PD ψ i k (ins i r y) ^ 2) / 2 + (Um' (ins i r y i) - Vn (ins i r y i) - mu) * ψ (ins i r y) ^ 2) volume
  have Y (A) (a : A ∈ range 36) := atom2 (F A (mem_range.1 a)) (f:=fun y => ψ (ins i r y)) (s.comp (insd i r 0).2)
  --> Y : ∀ A ∈ range 36, ∃ e, HI volume (fun x => dns A (x - Rn A) (ψ (ins i r x)) fun k => pd (fun y => ψ (ins i r y)) k x) e ∧ 0 ≤ e + ∑ a, ∑ k ∈ range 3, (∫ (x : Space), Gf A a k (x - Rn A) * ψ (ins i r x)) ^ 2
  choose! d d1 d2 using Y
  --> d : ℕ → ℝ
  --> d1 : ∀ A ∈ range 36, HI volume (fun x => dns A (x - Rn A) (ψ (ins i r x)) fun k => pd (fun y => ψ (ins i r y)) k x) (d A)
  --> d2 : ∀ A ∈ range 36, 0 ≤ d A + ∑ a, ∑ k ∈ range 3, (∫ (x : Space), Gf A a k (x - Rn A) * ψ (ins i r x)) ^ 2
  refine (sum_nonneg d2).trans ?_
  --> ⊢ ∑ i_1 ∈ range 36, (d i_1 + ∑ a, ∑ k ∈ range 3, (∫ (x : Space), Gf i_1 a k (x - Rn i_1) * ψ (ins i r x)) ^ 2) ≤ …
  rw [sum_add_distrib,add_le_add_iff_right]
  --> ⊢ ∑ x ∈ range 36, d x ≤ ∫ (y : Space), …
  refine (HI.sum _ d1).le (hi I) (g.mono fun y ⟨j,a,b⟩ => (b _ _).trans ?_)
  --> y : Space;  x✝ : Good y;  j : ℕ;  a : j < 96
  --> b : ∀ (u : ℝ) (v : Fin 3 → ℝ), ∑ A ∈ range 36, dns A (y - Rn A) u v ≤ (∑ k, v k ^ 2) / 2 + (Uj j y - Vn y - mu) * u ^ 2
  --> ⊢ (∑ k, pd (fun y => ψ (ins i r y)) k y ^ 2) / 2 + (Uj j y - Vn y - mu) * ψ (ins i r y) ^ 2 ≤ …
  have D (k) : pd (fun y => ψ (ins i r y)) k y=PD ψ i k (ins i r y) := DFunLike.congr_fun ((s.differentiable (by simp) _).hasFDerivAt.comp y (insd i r y).1).fderiv _
  have l : Uj j y ≤ Um' y := Ul a y
  simp only [D,show ins i r y i=y by simp [ins]];/-> ⊢ (∑ x, PD ψ i x (ins i r y) ^ 2) / 2 + … ≤ (∑ x, PD ψ i x (ins i r y) ^ 2) / 2 + (Um' y - Vn y - mu) * ψ (ins i r y) ^ 2 -/ grw [l]
 have h1 := HI.le (f:=fun _ => 0) (a:=0) (by simp [HI]) ((HI.sum univ fun i _ => (fib (he i) i).left).add (HI.sum (range 36) fun A _ => HI.sum univ fun a _ => HI.sum (range 3) fun k _ => hv A a k)) ((ae_all_iff.2 O).mono fun r h => by
  --> r : Cf (n + 1)
  --> h : ∀ (i : Fin (n + 2)), 0 ≤ (∫ (y : Space), (∑ k, PD ψ i k (ins i r y) ^ 2) / 2 + (Um' (ins i r y i) - Vn (ins i r y i) - mu) * ψ (ins i r y) ^ 2) + ∑ A ∈ range 36, ∑ a, ∑ k ∈ range 3, (∫ (y : Space), Gf A a k (y - Rn A) * ψ (ins i r y)) ^ 2
  --> ⊢ 0 ≤ (∑ i, ∫ (y : Space), (∑ k, PD ψ i k (ins i (r, y).1 (r, y).2) ^ 2) / 2 + (Um' (ins i (r, y).1 (r, y).2 i) - Vn (ins i (r, y).1 (r, y).2 i) - mu) * ψ (ins i (r, y).1 (r, y).2) ^ 2) + ∑ i ∈ range 36, ∑ i_1, ∑ i_2 ∈ range 3, ∑ i_3, (∫ (y : Space), Gf i i_1 i_2 (y - Rn i) * ψ (ins i_3 r y)) ^ 2
  have := sum_nonneg fun i (_ : i ∈ univ) => h i
  --> this : 0 ≤ ∑ i, ((∫ (y : Space), (∑ k, PD ψ i k (ins i r y) ^ 2) / 2 + (Um' (ins i r y i) - Vn (ins i r y i) - mu) * ψ (ins i r y) ^ 2) + ∑ A ∈ range 36, ∑ a, ∑ k ∈ range 3, (∫ (y : Space), Gf A a k (y - Rn A) * ψ (ins i r y)) ^ 2)
  rw [sum_add_distrib] at this
  --> this : 0 ≤ (∑ x, ∫ (y : Space), (∑ k, PD ψ x k (ins x r y) ^ 2) / 2 + (Um' (ins x r y x) - Vn (ins x r y x) - mu) * ψ (ins x r y) ^ 2) + ∑ x, ∑ A ∈ range 36, ∑ a, ∑ k ∈ range 3, (∫ (y : Space), Gf A a k (y - Rn A) * ψ (ins x r y)) ^ 2
  simpa only [sum_comm (s:=(univ : Finset (Fin (n+2))))] using this)
 --> h1 : 0 ≤ ∑ i, e i + ∑ i ∈ range 36, ∑ i_1, ∑ i_2 ∈ range 3, v i i_1 i_2
 obtain ⟨E,hE⟩ : ∃ E, HI volume (fun x => (∑ i, ∑ k, PD ψ i k x^2)/2+Vt x*ψ x^2) E := ⟨_,(((((HI.sum univ fun i _ => HI.sum univ fun k _ => hi (K i k)).add (HI.sum univ fun i _ => HI.sum univ fun j _ => hi (dom2 s2 c2 i j))).mul (1/2)).sub (HI.sum univ fun i _ => hi (dom1 s2 c2 i))).add (N.mul EN)).to (fun x => by simp only [Vt,←sum_mul];ring) rfl⟩
 have h2 := ((HI.sum univ fun i _ => he i).add (N.mul (EN+148*mu-EB/2))).le hE ((ae_all_iff.2 fun i => ae_all_iff.2 (aene i)).mono fun x h => by
  --> x : Cf (n + 1 + 1);  h : ∀ (i i_1 : Fin (n + 1 + 1)), i_1 ≠ i → x i ≠ x i_1
  --> ⊢ ∑ i, ((∑ k, PD ψ i k x ^ 2) / 2 + (Um' (x i) - Vn (x i) - mu) * ψ x ^ 2) + (EN + 148 * mu - EB / 2) * ψ x ^ 2 ≤ …
  simp only [sum_add_distrib,←sum_div,←sum_mul,sum_sub_distrib,sum_const,card_univ,Fintype.card_fin,nsmul_eq_mul]
  --> ⊢ (∑ i, ∑ k, PD ψ i k x ^ 2) / 2 + (∑ x_1, Um' (x x_1) - ∑ x_1, Vn (x x_1) - ↑(n + 2) * mu) * ψ x ^ 2 + (EN + 148 * mu - EB / 2) * ψ x ^ 2 ≤ …
  push_cast;rw [hn,Vt];/-> ⊢ (∑ i, ∑ k, PD ψ i k x ^ 2) / 2 + (… - (146 + 2) * mu) * ψ x ^ 2 + (EN + 148 * mu - EB / 2) * ψ x ^ 2 ≤ (∑ i, ∑ k, PD ψ i k x ^ 2) / 2 + ((∑ i, ∑ j, 1 / ‖x i - x j‖) / 2 - ∑ i, Vn (x i) + EN) * ψ x ^ 2 -/ linarith [mul_le_mul_of_nonneg_right (ons T x h) (sq_nonneg (ψ x))])
 --> h2 : ∑ i, e i + (EN + 148 * mu - EB / 2) * 1 ≤ E
 have h3 := sum_le_sum (s:=range 36) fun A _ => sum_le_sum (s:=univ) fun a _ => sum_le_sum (s:=range 3) fun k _ => vl A a k
 --> h3 : ∑ i ∈ range 36, ∑ i_1, ∑ i_2 ∈ range 3, v i i_1 i_2 ≤ ∑ i ∈ range 36, ∑ i_1, ∑ i_2 ∈ range 3, 2 * trc i (min (↑i_1) 1) i_2
 simp only [←mul_sum] at h3
 --> h3 : … ≤ 2 * ∑ i ∈ range 36, ∑ i_1, ∑ i_2 ∈ range 3, trc i (min (↑i_1) 1) i_2
 rw [hE.2,LB];simp only [sum_range (n:=4)];/-> ⊢ EN + 148 * mu - EB / 2 - 2 * ∑ x ∈ range 36, ∑ i, ∑ k ∈ range 3, trc x (min (↑i) 1) k ≤ E -/ linarith
def Geo := nuclei=(List.range 36).map fun A => ((ZZ A:ℝ),Rn A)
lemma lsum (f : ℕ → ℝ) (n) : ((List.range n).map f).sum=∑ i ∈ range n, f i := rfl
lemma nrep (n) (f : ℕ → ℝ×Space) : nuclearRepulsion ((List.range n).map f)=∑ A ∈ range n, ∑ B ∈ range n, if A<B then (f A).1*(f B).1/‖(f A).2-(f B).2‖ else 0 := …  -- left out, as it's much like another proof
lemma ene (g : Geo) {n} (ψ) : (molecule n 74 nuclei).energy ψ=∫ x, (∑ i, ∑ k, PD ψ i k x^2)/2+Vt x*ψ x^2 := by
 have a : nuclearRepulsion nuclei=EN := by rw [g,nrep];/-> ⊢ (∑ A ∈ range 36, ∑ B ∈ range 36, if A < B then (↑(ZZ A), Rn A).1 * (↑(ZZ B), Rn B).1 / ‖(↑(ZZ A), Rn A).2 - (↑(ZZ B), Rn B).2‖ else 0) = EN -/ simp only [EN,dde,Real.sqrt_sq (norm_nonneg _)]
 have b (y : Space) : (nuclei.map fun n => n.1/‖y-n.2‖).sum=Vn y := by rw [g,List.map_map,lsum];/-> ⊢ ∑ i ∈ range 36, ((fun n => n.1 / ‖y - n.2‖) ∘ fun A => (↑(ZZ A), Rn A)) i = Vn y -/ rfl
 have c (x : Cf n) : ∑ i, ∑ j, 1/‖x i-x j‖=2*∑ i, ∑ j ∈ Iio i, 1/‖x i-x j‖ := by
  simp only [←filter_gt_eq_Iio,sum_filter,two_mul]
  --> ⊢ ∑ i, ∑ j, 1 / ‖x i - x j‖ = (∑ x_1, ∑ a, if a < x_1 then 1 / ‖x x_1 - x a‖ else 0) + ∑ x_1, ∑ a, if a < x_1 then 1 / ‖x x_1 - x a‖ else 0
  conv_rhs => rhs;rw [sum_comm]
  --> ⊢ ∑ i, ∑ j, 1 / ‖x i - x j‖ = … + ∑ y, ∑ x_1, if y < x_1 then 1 / ‖x x_1 - x y‖ else 0
  simp only [←sum_add_distrib];refine sum_congr rfl fun i _ => sum_congr rfl fun j _ => ?_
  --> i : Fin n;  x✝¹ : i ∈ univ;  j : Fin n;  x✝ : j ∈ univ
  --> ⊢ 1 / ‖x i - x j‖ = (if j < i then 1 / ‖x i - x j‖ else 0) + if i < j then 1 / ‖x j - x i‖ else 0
  rcases lt_trichotomy i j with h|h|h
  --> h : i < j
  · simp [h,h.not_gt,norm_sub_rev]
  --> h : i = j
  · simp [h]
  --> h : j < i
  · simp [h,h.not_gt]
 unfold Particles.energy;congr 1;ext x
 --> x : Fin n → Space
 --> ⊢ kinetic (molecule n 74 nuclei).mass ψ x + (molecule n 74 nuclei).potential x * ψ x ^ 2 = …
 simp only [molecule,kinetic,coulomb,a,b,Vt,c,PD,←sum_div,sum_sub_distrib];/-> ⊢ (∑ i, ∑ i_1, (fderiv ℝ ψ x) (Pi.single i (EuclideanSpace.single i_1 1)) ^ 2) / (2 * 1) + (∑ x_1, ∑ j < x_1, 1 / ‖x x_1 - x j‖ - ∑ x_1, Vn (x x_1) + EN) * ψ x ^ 2 = (∑ i, ∑ k, (fderiv ℝ ψ x) (Pi.single i (EuclideanSpace.single k 1)) ^ 2) / 2 + ((2 * ∑ x_1, ∑ j < x_1, 1 / ‖x x_1 - x j‖) / 2 - ∑ x_1, Vn (x x_1) + EN) * ψ x ^ 2 -/ ring
lemma geo (h : ∀ A<36, ZZ A=geo3 A ∧ XX A 0=geo0 A ∧ XX A 1=geo1 A ∧ XX A 2=geo2 A) : Geo := by
 unfold Geo
 --> ⊢ nuclei = List.map (fun A => (↑(ZZ A), Rn A)) (List.range 36)
 rw [List.map_congr_left (g:=fun A => ((geo3 A:ℝ),pt (geo0 A) (geo1 A) (geo2 A))) fun A a => by
  --> A : ℕ;  a : A ∈ List.range 36  ⊢ (↑(ZZ A), Rn A) = (↑(geo3 A), pt (geo0 A) (geo1 A) (geo2 A))
  obtain ⟨a,b,c,d⟩ := h A (List.mem_range.1 a)
  --> a : ZZ A = geo3 A;  b : XX A 0 = geo0 A;  c : XX A 1 = geo1 A;  d : XX A 2 = geo2 A
  rw [←a,←b,←c,←d];congr 1;ext k;/-> k : Fin 3  ⊢ (Rn A).ofLp k = (pt (XX A 0) (XX A 1) (XX A 2)).ofLp k -/ fin_cases k <;> rfl]
 --> ⊢ nuclei = List.map (fun A => (↑(geo3 A), pt (geo0 A) (geo1 A) (geo2 A))) (List.range 36)
 norm_num [nuclei,List.range_succ,pt,geo0,geo1,geo2,geo3]
theorem main : Facts → Claim (-1450.7731) ∧ ¬Claim (-1265.058) := by
 rintro ⟨F,t1,t2,t3,t4,o,t,l,hb,hn,u,g,R,-⟩
 --> F : ∀ A < 36, gg A 0 = 0 ∧ gg A 12800 = 0 ∧ ∀ i < 12800, 0 < ke A i ∧ ∀ l < 3, 0 < st (i + 1) A l 10
 --> t1 : ∀ k < 12, 0 < sk k ∧ ∀ A < 36, 0 ≤ cc A k;  t2 : ∀ j < 96, 0 < sj j
 --> t3 : ∀ A < 36, ∀ j < 99, ∀ i < 12800, fit (T1 A j (i / 8)) j i (i + 1) (num1 A j i) = 0
 --> t4 : ∀ A < 36, ∀ j < 99, dec (T2 A j 1792) ≤ 0 ∧ ∀ i < 1793, i < 200 ∨ fit (T2 A j i) j (64 * i) (64 * i + 64) (num2 A j i) = 0
 --> o : se 95 + mu ≤ ∑ A ∈ range 36, dec (T2 A 95 1792)
 --> t : ∀ k < 96, ∀ i < 9216, tree 11 (i % 96 * 4096) (i / 96 * 4096) (k * 4096) 80 = 0
 --> l : -1450.7731 ≤ LB;  hb : ∀ a < nb, 0 < bs a;  hn : ∀ i < 74, 0 < nr i
 --> u : 2 * E1 + E2 + EN < -1265.058
 --> g : ∀ A < 36, ZZ A = geo3 A ∧ XX A 0 = geo0 A ∧ XX A 1 = geo1 A ∧ XX A 2 = geo2 A
 --> R : ∀ A < 36, ∀ k < 3, |RR A k| ≤ 15
 have T : TF := ⟨t1,t2,t3,t4⟩
 have g := geo g
 --> g : Geo
 have gd : ∀ᵐ p : Space, Good p := (ae_all_iff.2 fun A => volume.ae_ne (Rn A)).mono fun p h => allg T (fun A => norm_sub_pos_iff.2 (h A)) (fun A a k => R A a k k.2) o t
 have L : LB ∈ lowerBounds ((molecule 148 74 nuclei).energy '' {ψ | (molecule 148 74 nuclei).IsState ψ}) := by
  rintro _ ⟨ψ,⟨a,b,c,d⟩,rfl⟩
  --> ψ : (Fin 148 → Space) → ℝ;  a : ContDiff ℝ (↑⊤) ψ;  b : HasCompactSupport ψ
  --> c : (molecule 148 74 nuclei).Allowed ψ;  d : ∫ (x : Fin 148 → Space), ψ x ^ 2 = 1
  --> ⊢ LB ≤ (molecule 148 74 nuclei).energy ψ
  rw [ene g];/-> ⊢ LB ≤ ∫ (x : Cf 148), (∑ i, ∑ k, PD ψ i k x ^ 2) / 2 + Vt x * ψ x ^ 2 -/ exact lower T F gd (n:=146) (by norm_num) (a.of_le (by simp)) b c d
 obtain ⟨ψ,N,V,K,a,b,c,d,e,f,h⟩ := trial hb hn
 --> ψ : Cf 148 → ℝ;  N V : ℝ;  K : Fin 148 → Fin 3 → ℝ;  a : ContDiff ℝ (↑⊤) ψ;  b : Pauli 74 ψ
 --> c : 0 < N;  d : HI volume (fun x => ψ x ^ 2) N;  e : HI volume (fun x => Vt x * ψ x ^ 2) V
 --> f : ∀ (i : Fin 148) (k : Fin 3), HI volume (fun x => PD ψ i k x ^ 2) (K i k)
 --> h : (∑ i, ∑ k, K i k) / 2 + V ≤ (2 * E1 + E2 + EN) * N
 obtain ⟨φ,s,k⟩ := cutoff a b c d e f (h.trans_lt (mul_lt_mul_of_pos_right u c))
 --> φ : Cf 148 → ℝ
 --> s : ContDiff ℝ (↑⊤) φ ∧ HasCompactSupport φ ∧ Pauli 74 φ ∧ ∫ (x : Cf 148), φ x ^ 2 = 1
 --> k : ∫ (x : Cf 148), (∑ i, ∑ k, PD φ i k x ^ 2) / 2 + Vt x * φ x ^ 2 < -1265.058
 rw [←ene g] at k
 --> k : (molecule 148 74 nuclei).energy φ < -1265.058
 have m := Set.mem_image_of_mem (molecule 148 74 nuclei).energy (show φ ∈ {ψ | (molecule 148 74 nuclei).IsState ψ} from s)
 --> m : (molecule 148 74 nuclei).energy φ ∈ (molecule 148 74 nuclei).energy '' {ψ | (molecule 148 74 nuclei).IsState ψ}
 exact ⟨l.trans (le_csInf ⟨_,m⟩ L),not_le.2 ((csInf_le ⟨_,L⟩ m).trans_lt k)⟩
end
```
